# The best site for a carbon atom on CO: bounds proved in Lean

## Problem

I want rigorous lower and upper bounds on the infimum of the ground-state energy of CO (14 electrons) together with a carbon atom, in hartree, over all positions of the added nucleus. The other nuclei stay at the positions that the Lean file below lists in bohr. The Hamiltonian is the nonrelativistic Coulomb one, with point nuclei clamped at each geometry, and the energy includes their repulsion.

## Result

The exact value is between -170.7401 and -150.4017. The bounds differ by 12% of the size of the lower one.

## The claim in Lean 4

```lean
import Mathlib

open MeasureTheory

abbrev Space := EuclideanSpace ℝ (Fin 3)

/-- `N` quantum particles: their masses, their potential energy, and a condition on their wave function. -/
structure Particles (N : ℕ) where
  mass : Fin N → ℝ
  potential : (Fin N → Space) → ℝ
  Allowed : ((Fin N → Space) → ℝ) → Prop

def Particles.IsState {N : ℕ} (S : Particles N) (ψ : (Fin N → Space) → ℝ) : Prop :=
  ContDiff ℝ (⊤ : ℕ∞) ψ ∧ HasCompactSupport ψ ∧ S.Allowed ψ ∧ ∫ x, ψ x ^ 2 = 1

noncomputable def kinetic {N : ℕ} (mass : Fin N → ℝ) (ψ : (Fin N → Space) → ℝ)
    (x : Fin N → Space) : ℝ :=
  ∑ i, ∑ k, fderiv ℝ ψ x (Pi.single i (EuclideanSpace.single k 1)) ^ 2 / (2 * mass i)

noncomputable def Particles.energy {N : ℕ} (S : Particles N) (ψ : (Fin N → Space) → ℝ) : ℝ :=
  ∫ x, (kinetic S.mass ψ x + S.potential x * ψ x ^ 2)

noncomputable def Particles.groundEnergy {N : ℕ} (S : Particles N) : ℝ :=
  sInf (S.energy '' {ψ | S.IsState ψ})

/-- The Pauli principle for electrons, of which the first `up` have spin up and the rest spin down. -/
def Pauli {N : ℕ} (up : ℕ) (ψ : (Fin N → Space) → ℝ) : Prop :=
  ∀ i j : Fin N, i ≠ j → (i.val < up ↔ j.val < up) → ∀ x, ψ (x ∘ Equiv.swap i j) = -ψ x

/-- The Coulomb energy of electrons at `x`, among nuclei given as (charge, position). -/
noncomputable def coulomb {N : ℕ} (nuclei : List (ℝ × Space)) (x : Fin N → Space) : ℝ :=
  ∑ i, ((∑ j ∈ Finset.Iio i, 1 / ‖x i - x j‖) - (nuclei.map fun n => n.1 / ‖x i - n.2‖).sum)

/-- The Coulomb repulsion of the nuclei, with each pair counted once. -/
noncomputable def nuclearRepulsion : List (ℝ × Space) → ℝ
  | [] => 0
  | n :: rest => (rest.map fun m => n.1 * m.1 / ‖n.2 - m.2‖).sum + nuclearRepulsion rest

/-- `N` electrons, `up` of them with spin up, among fixed nuclei. -/
noncomputable def molecule (N up : ℕ) (nuclei : List (ℝ × Space)) : Particles N where
  mass _ := 1
  potential x := coulomb nuclei x + nuclearRepulsion nuclei
  Allowed := Pauli up

/-- The same particles, with a further condition on their wave function. -/
def Particles.restrict {N : ℕ} (S : Particles N) (P : ((Fin N → Space) → ℝ) → Prop) : Particles N :=
  { S with Allowed := fun ψ => S.Allowed ψ ∧ P ψ }

/-- The same particles, with `V` added to their potential energy. -/
def Particles.perturb {N : ℕ} (S : Particles N) (V : (Fin N → Space) → ℝ) : Particles N :=
  { S with potential := fun x => S.potential x + V x }

/-- The energy levels, by the min-max principle. They are counted from 0, with multiplicity. -/
noncomputable def Particles.level {N : ℕ} (S : Particles N) (k : ℕ) : ℝ :=
  sInf {E | ∃ ψ : Fin (k + 1) → (Fin N → Space) → ℝ, ∀ c : Fin (k + 1) → ℝ, ∑ a, c a ^ 2 = 1 →
    S.IsState (∑ a, c a • ψ a) ∧ S.energy (∑ a, c a • ψ a) ≤ E}

noncomputable def mean {N : ℕ} (f ψ : (Fin N → Space) → ℝ) : ℝ :=
  ∫ x, f x * ψ x ^ 2

/-- The value of `A` in the ground state, or its least value if there are several: the lower limit of
`A ψ` as the energy of `ψ` tends to the lowest. -/
noncomputable def Particles.groundValue {N : ℕ} (S : Particles N) (A : ((Fin N → Space) → ℝ) → ℝ) : ℝ :=
  sSup {a | ∃ ε > 0, ∀ ψ, S.IsState ψ → S.energy ψ ≤ S.groundEnergy + ε → a ≤ A ψ}

noncomputable def nuclei : List (ℝ × Space) :=
  [(6, !₂[0, 0, -1.218]), (8, !₂[0, 0, 0.914])]

noncomputable def quantity : ℝ :=
  sInf ((fun p => (molecule 20 10 ((6, p) :: nuclei)).groundEnergy) '' {p | ∀ n ∈ nuclei, p ≠ n.2})

def Claim (bound : ℝ) : Prop :=
  bound ≤ quantity
```

## Numerical facts

These assertions were checked in ball arithmetic. The proof assumes them, as the proposition `Facts` about exact real numbers, with their definitions in the namespace `Numerics`. A body of `...` stands for an array in the certificate.

```python
bits = 128
def ls(i0: Nat) -> Real: ...
def oc(i0: Nat, i1: Nat) -> Real: ...
def pc0(i0: Nat, i1: Nat) -> Real: ...
def ps0(i0: Nat, i1: Nat) -> Real: ...
def So(i0: Nat, i1: Nat) -> Real: ...
def co(i0: Nat) -> Real: ...
def cp(i0: Nat) -> Real: ...
def q0(i0: Nat, i1: Nat) -> Real: ...
def ss0(i0: Nat, i1: Nat) -> Real: ...
def S0d() -> Real: ...
def etad() -> Real: ...
def rr(i0: Nat) -> Real: ...
def rG(i0: Nat, i1: Nat, i2: Nat) -> Real: ...
def rK(i0: Nat, i1: Nat, i2: Nat) -> Real: ...
def e0(i0: Nat) -> Real: ...
def de(i0: Nat) -> Real: ...
def wc(i0: Nat, i1: Nat, i2: Nat) -> Real: ...
def xc(i0: Nat, i1: Nat, i2: Nat) -> Real: ...
def zc(i0: Nat, i1: Nat, i2: Nat) -> Real: ...
def hC(i0: Nat, i1: Nat) -> Real: ...
def Xo(i0: Nat, i1: Nat, i2: Nat) -> Real: ...
def dsl(i0: Nat, i1: Nat) -> Real: ...
def ec(i0: Nat, i1: Nat, i2: Nat, i3: Nat) -> Real: ...
def uy(i0: Nat) -> Real: ...
def uz(i0: Nat) -> Real: ...
def vl(i0: Nat) -> Real: ...
def va(i0: Nat) -> Real: ...
def vs(i0: Nat) -> Real: ...
def vt(i0: Nat) -> Real: ...
def ang(i0: Nat) -> Real: ...
def Cd() -> Real: ...
def nY(i0: Nat, i1: Nat) -> Real: ...
def nZ(i0: Nat, i1: Nat) -> Real: ...
def fp(i0: Nat) -> Real: ...
def md(i0: Nat) -> Nat: ...
def rn(i0: Nat, i1: Nat, i2: Nat) -> Nat: ...
def b0(i0: Nat, i1: Nat, i2: Nat) -> Nat: ...
def b1(i0: Nat, i1: Nat, i2: Nat) -> Nat: ...
def b2(i0: Nat, i1: Nat, i2: Nat) -> Nat: ...
def nm(i0: Nat, i1: Nat) -> Nat: ...
def NP() -> Nat: ...
def NN() -> Nat: ...
def kd(i0: Nat) -> Nat: ...
def nf(i0: Nat) -> Nat: ...
def cd(i0: Nat, i1: Nat) -> Nat: ...
def ev(i0: Nat, i1: Nat, i2: Nat, i3: Nat) -> Nat: ...
def nlq(i0: Nat) -> Nat: ...

# Gaussians and kernels
def fg(s: Real,  d: Real) -> Real:
    return exp(-d/s)/sqrt(pi*s)**3
def ft(s: Real,  d: Real) -> Real:
    return (3/s-2*d/s**2)*fg(s,d)
def ft2(s: Real,  d: Real) -> Real:
    return (15/s**2-20*d/s**3+4*d**2/s**4)*fg(s,d)
def fW(s: Real,  d: Real) -> Real:
    return 2/sqrt(pi)*boys(0,d/s)/sqrt(s) if d < 0.000000000001*s else erf(sqrt(d/s))/sqrt(d)
@table(665)
def sw(p: Nat) -> Real:
    return exp(ls(p))
@table(4,13)
def pc(t: Nat, k: Nat) -> Real:
    return abs(pc0(t,k))
@table(4,13)
def ps(t: Nat, k: Nat) -> Real:
    return exp(ps0(t,k))
def pf(t: Nat, d: Real) -> Real:
    return sum(pc(t,k)*fg(ps(t,k),d) for k in range(13))
def pg(t: Nat, d: Real) -> Real:
    return sum(pc(t,k)*fg(ps(t,k),d)/ps(t,k) for k in range(13))
# Below, a Gaussian is a width and a centre.
def fd(x: Real, y: Real, z: Real, a: Real, b: Real, c: Real) -> Real:
    return (x-a)**2+(y-b)**2+(z-c)**2
def fm(s: Real, u: Real, x: Real, a: Real) -> Real:
    return (u*x+s*a)/(s+u)
def fV(t: Nat, X: Real, Y: Real, Z: Real, s: Real, x: Real, y: Real, z: Real, u: Real, a: Real, b: Real, c: Real) -> Real:
    d = fd(fm(s,u,x,a),fm(s,u,y,b),fm(s,u,z,c),X,Y,Z)
    return fg(s+u,fd(x,y,z,a,b,c))*sum(pc(t,k)*fg(s*u/(s+u)+ps(t,k),d) for k in range(13))
def fC(t: Nat, X: Real, Y: Real, Z: Real, s: Real, x: Real, y: Real, z: Real, u: Real, a: Real, b: Real, c: Real) -> Real:
    @table(13)
    def Q0(k: Nat) -> Real:
        return pc(t,k)*fg(s+ps(t,k),fd(x,y,z,X,Y,Z))
    @table(13)
    def S0(k: Nat) -> Real:
        return s*ps(t,k)/(s+ps(t,k))
    @table(13)
    def X0(k: Nat) -> Real:
        return fm(s,ps(t,k),x,X)
    @table(13)
    def Y0(k: Nat) -> Real:
        return fm(s,ps(t,k),y,Y)
    @table(13)
    def Z0(k: Nat) -> Real:
        return fm(s,ps(t,k),z,Z)
    @table(13)
    def Q1(k: Nat) -> Real:
        return pc(t,k)*fg(u+ps(t,k),fd(a,b,c,X,Y,Z))
    @table(13)
    def S1(k: Nat) -> Real:
        return u*ps(t,k)/(u+ps(t,k))
    @table(13)
    def X1(k: Nat) -> Real:
        return fm(u,ps(t,k),a,X)
    @table(13)
    def Y1(k: Nat) -> Real:
        return fm(u,ps(t,k),b,Y)
    @table(13)
    def Z1(k: Nat) -> Real:
        return fm(u,ps(t,k),c,Z)
    return sum(Q0(k)*Q1(l)*fW(S0(k)+S1(l),fd(X0(k),Y0(k),Z0(k),X1(l),Y1(l),Z1(l))) for k in range(13) for l in range(13))/(2*pi)
# Screening clouds
Sf = S0d()
eta = etad()
al = 1-24*eta
def qq(t: Nat, k: Nat) -> Real:
    return abs(q0(t,k))
@table(2,4)
def ss(t: Nat, k: Nat) -> Real:
    return exp(ss0(t,k))
def Zn(t: Nat) -> Real:
    return 6+2*real(t)
def ro(i: Nat) -> Real:
    return exp(i*0.000029-19)
def rp(i: Nat) -> Real:
    return exp(i*0.0001-4)
def cl(t: Nat, s: Real, d: Real) -> Real:
    return sum(qq(t,k)*fW(s+ss(t,k),d) for k in range(4))
def cc(t: Nat, u: Nat, d: Real) -> Real:
    return sum(qq(t,k)*cl(u,ss(t,k),d) for k in range(4))
assert 0 < Sf and 0 <= eta and 0 <= al
assert all(Zn(t)*ro(0) <= eta and Zn(t)/ro(1000000) <= co(t) and all(0 < So(t,i//200) and So(t,i//200) <= Sf and Zn(t)/ro(i)-cl(t,So(t,i//200),ro(i+1)**2)+fW(2*So(t,i//200),0)/2-fW(2*Sf,0)/2 <= pf(t,ro(i+1)**2)+eta/ro(i+1)**2+co(t) for i in range(1000000)) for t in range(2))
assert all(pf(t+2,0)+cc(0,t,0) <= 6*Zn(t)/rp(0)+cp(t) and pf(t+2,rp(150000)**2)+cc(0,t,rp(150000)**2) <= cp(t) and all(pf(t+2,rp(i)**2)+cc(0,t,rp(i)**2) <= 6*Zn(t)/rp(i+1)+cp(t) for i in range(150000)) for t in range(2))
assert -170.7401 <= show(48/2.132-cc(0,1,2.132**2)-cc(0,0,0)-cc(1,1,0)/2-cp(0)-cp(1)-20*(2*co(0)+co(1)+fW(2*Sf,0)/2)-Cd())
# Counting the states of one atom
def rq(t: Nat, l: Nat, i: Nat, b: Nat) -> Real:
    g = rG(t,l,i) if b == 0 else rK(t,l,i)
    return g+rr(i+b)*((rK(t,l,i)-rG(t,l,i))/(rr(i+1)-rr(i)))+g**2+2*rr(i+1)**2*(pf(t,rr(i)**2)/e0(t))
def e1(t: Nat) -> Real:
    return e0(t)+8*(pf(t,rr(13999)**2)*rr(13999)**2)
assert rr(0) == 0 and 0 < rr(13999) and all(0 < e0(t) and 0 < de(t) and nm(t,4) == 0 and sum(nm(t,l)*(2*l+1) for l in range(4)) == 50 and all(ps(t,k) <= rr(13999)**2 for k in range(13)) and all(0 <= rG(t,l,13999) and all(0 <= rr(i) and rr(i) < rr(i+1) and all(rq(t,l,i,b) <= real(l)*(real(l)+1) for b in range(2)) and (rG(t,l,i+1) <= rK(t,l,i) or sum(1 if rn(t,l,j) == i+1 else 0 for j in range(nm(t,l))) != 0) for i in range(13999)) for l in range(5)) for t in range(2))
# The atomic inequality
def ai(t: Nat, i: Nat) -> Nat:
    return t*80+i if i < 74 else 86+i
def fT(s: Real, x: Real, y: Real, z: Real, u: Real, a: Real, b: Real, c: Real) -> Real:
    return ft(s+u,fd(x,y,z,a,b,c))
def fT2(s: Real, x: Real, y: Real, z: Real, u: Real, a: Real, b: Real, c: Real) -> Real:
    return ft2(s+u,fd(x,y,z,a,b,c))
def aTf(t: Nat, i: Nat, j: Nat) -> Real:
    return fT(sw(ai(t,i)),oc(ai(t,i),0),oc(ai(t,i),1),oc(ai(t,i),2),sw(ai(t,j)),oc(ai(t,j),0),oc(ai(t,j),1),oc(ai(t,j),2))
@table(2,250,501)
def aTt(t: Nat, r: Nat, c: Nat) -> Real:
    return aTf(t,r,c-1) if r < c else aTf(t,c+250,r+250)
def aT(t: Nat, i: Nat, j: Nat) -> Real:
    return aTt(t,min(i,j),max(i,j)+1) if min(i,j) < 250 else aTt(t,max(i,j)-250,min(i,j)-250)
def aVf(t: Nat, i: Nat, j: Nat) -> Real:
    return fV(t,0,0,0,sw(ai(t,i)),oc(ai(t,i),0),oc(ai(t,i),1),oc(ai(t,i),2),sw(ai(t,j)),oc(ai(t,j),0),oc(ai(t,j),1),oc(ai(t,j),2))
@table(2,250,501)
def aVt(t: Nat, r: Nat, c: Nat) -> Real:
    return aVf(t,r,c-1) if r < c else aVf(t,c+250,r+250)
def aV(t: Nat, i: Nat, j: Nat) -> Real:
    return aVt(t,min(i,j),max(i,j)+1) if min(i,j) < 250 else aVt(t,max(i,j)-250,min(i,j)-250)
def aCf(t: Nat, i: Nat, j: Nat) -> Real:
    return fC(t,0,0,0,sw(ai(t,i)),oc(ai(t,i),0),oc(ai(t,i),1),oc(ai(t,i),2),sw(ai(t,j)),oc(ai(t,j),0),oc(ai(t,j),1),oc(ai(t,j),2))
@table(2,250,501)
def aCt(t: Nat, r: Nat, c: Nat) -> Real:
    return aCf(t,r,c-1) if r < c else aCf(t,c+250,r+250)
def aC(t: Nat, i: Nat, j: Nat) -> Real:
    return aCt(t,min(i,j),max(i,j)+1) if min(i,j) < 250 else aCt(t,max(i,j)-250,min(i,j)-250)
def cv(t: Nat, a: Nat, i: Nat) -> Real:
    return (wc(t,a,i) if i < 74 else 0) if a < 52 else 0
@table(2,4,102,499)
def cf(t: Nat, s: Nat, a: Nat, i: Nat) -> Real:
    return cv(t,a,i) if s == 0 else xc(t,a,i) if s == 1 else cv(t,a,i)-xc(t,a,i) if s == 2 else (zc(t,a,i) if i < 74 else 0)-e1(t)*xc(t,a,i)
@table(2,4,102,499)
def bT(t: Nat, s: Nat, b: Nat, i: Nat) -> Real:
    return sum(cf(t,s,b,j)*aT(t,i,j) for j in range(499))
def gT(t: Nat, r: Nat, s: Nat, a: Nat, b: Nat) -> Real:
    return sum(cf(t,r,a,i)*bT(t,s,b,i) for i in range(499))
@table(2,4,102,499)
def bV(t: Nat, s: Nat, b: Nat, i: Nat) -> Real:
    return sum(cf(t,s,b,j)*aV(t,i,j) for j in range(499))
def gV(t: Nat, r: Nat, s: Nat, a: Nat, b: Nat) -> Real:
    return sum(cf(t,r,a,i)*bV(t,s,b,i) for i in range(499))
@table(2,4,102,499)
def bC(t: Nat, s: Nat, b: Nat, i: Nat) -> Real:
    return sum(cf(t,s,b,j)*aC(t,i,j) for j in range(499))
def gC(t: Nat, r: Nat, s: Nat, a: Nat, b: Nat) -> Real:
    return sum(cf(t,r,a,i)*bC(t,s,b,i) for i in range(499))
assert all(psd(50,lambda a,b: gV(t,1,1,52+a,52+b)-e1(t)*gT(t,1,1,52+a,52+b)-(real(1) if a == b else real(0))) and psd(102,lambda a,b: ((real(1) if a < 52 else real(0)) if a == b else real(0))-gV(t,0,0,a,b)-e1(t)*gT(t,1,1,a,b)+gV(t,1,1,a,b)-(gC(t,2,2,a,b)-2*gV(t,2,3,a,b)+gT(t,3,3,a,b))/de(t)) for t in range(2))
# The upper bound
@table(80,80)
def hS(i: Nat, j: Nat) -> Real:
    return fg(sw(585+i)+sw(585+j),fd(oc(585+i,0),oc(585+i,1),oc(585+i,2),oc(585+j,0),oc(585+j,1),oc(585+j,2)))
@table(80,80)
def hs(i: Nat, j: Nat) -> Real:
    return sw(585+i)*sw(585+j)/(sw(585+i)+sw(585+j))
@table(80,80,3)
def hx(i: Nat, j: Nat, c: Nat) -> Real:
    return fm(sw(585+i),sw(585+j),oc(585+i,c),oc(585+j,c))
@table(10,80)
def hU(a: Nat, m: Nat) -> Real:
    return hC(a,m)-sum(sum(hC(a,i)*sum(hU(b,j)*hS(i,j) for j in range(80)) for i in range(80))/sum(hU(b,i)*sum(hU(b,j)*hS(i,j) for j in range(80)) for i in range(80))*hU(b,m) for b in range(a))
@table(10)
def hN(a: Nat) -> Real:
    return sum(hU(a,i)*sum(hU(a,j)*hS(i,j) for j in range(80)) for i in range(80))
@table(80,80)
def hP(i: Nat, j: Nat) -> Real:
    return sum(hU(a,i)/sqrt(hN(a))*(hU(a,j)/sqrt(hN(a))) for a in range(10))
def hW(i: Nat, j: Nat, z: Real) -> Real:
    return fW(hs(i,j),fd(hx(i,j,0),hx(i,j,1),hx(i,j,2),0,0,z))
def hD(i: Nat, j: Nat, k: Nat, m: Nat) -> Real:
    return fW(hs(k,m)+hs(i,j),fd(hx(k,m,0),hx(k,m,1),hx(k,m,2),hx(i,j,0),hx(i,j,1),hx(i,j,2)))
def hE(i: Nat, j: Nat) -> Real:
    @table(40,81)
    def D(r: Nat, c: Nat) -> Real:
        return hD(i,j,r,c-1) if r < c else hD(i,j,c+40,r+40)
    return 2*hP(i,j)*(fT(sw(585+i),oc(585+i,0),oc(585+i,1),oc(585+i,2),sw(585+j),oc(585+j,0),oc(585+j,1),oc(585+j,2))-hS(i,j)*(6*hW(i,j,-3.8)+(6*hW(i,j,-1.218)+8*hW(i,j,0.914))))+hS(i,j)*sum((2*hP(i,j)*hP(k,m)-hP(i,m)*hP(j,k))*hS(k,m)*(D(min(k,m),max(k,m)+1) if min(k,m) < 40 else D(max(k,m)-40,min(k,m)-40)) for k in range(80) for m in range(80))
assert all(0 < hN(a) for a in range(10)) and show(sum(hE(i,j) for i in range(80) for j in range(80))+(36/2.582+48/4.714+48/2.132)) < -150.4017
# One certificate for each sampled geometry. The first four have fewer nuclei.
@table(128,2)
def ay(f: Nat, A: Nat) -> Real:
    return (-1.218 if A == 0 else 0.914)*sin(ang(f))
@table(128,2)
def az(f: Nat, A: Nat) -> Real:
    return (-1.218 if A == 0 else 0.914)*cos(ang(f))
def vf(k: Nat) -> Nat:
    return 0
def na(k: Nat) -> Nat:
    return 1 if k < 2 else 2 if k < 4 else 3
@table(NP(),3)
def Ry(k: Nat, A: Nat) -> Real:
    return (ay(vf(k),A) if A < 2 else uy(k))/sqrt(vl(k))
@table(NP(),3)
def Rz(k: Nat, A: Nat) -> Real:
    return (az(vf(k),A) if A < 2 else uz(k))/sqrt(vl(k))
def dat(k: Nat, r: Nat, j: Nat) -> Real:
    u = b0(k,r,j)+256*b1(k,r,j)+65536*b2(k,r,j)
    return real(u//2) if u%2 == 0 else -real(u//2+1)
def mi(i: Nat) -> Nat:
    return i//74%2*80+i%74
def eA(A: Nat, l: Nat) -> Nat:
    return (A+1+l//6)%3
def ei(A: Nat, l: Nat) -> Nat:
    return eA(A,l)%2*80+74+l%6
@table(160,160,2,13)
def k1(p: Nat, q: Nat, t: Nat, l: Nat) -> Real:
    return pc(t,l)/sqrt(pi*(sw(p)*sw(q)/(sw(p)+sw(q))+ps(t,l)))**3/sqrt(pi*(sw(p)+sw(q)))**3
@table(160,160,2,13)
def k2(p: Nat, q: Nat, t: Nat, l: Nat) -> Real:
    return -1/(sw(p)*sw(q)/(sw(p)+sw(q))+ps(t,l))
@table(160,160)
def k3(p: Nat, q: Nat) -> Real:
    return sw(q)/(sw(p)+sw(q))
def qV(k: Nat, A: Nat, p: Nat, B: Nat, q: Nat, C: Nat) -> Real:
    x = oc(p,0)
    y = oc(p,1)+Ry(k,B)
    z = oc(p,2)+Rz(k,B)
    a = oc(q,0)-x
    b = oc(q,1)+Ry(k,C)-y
    c = oc(q,2)+Rz(k,C)-z
    d = (x+k3(q,p)*a)**2+(y+k3(q,p)*b-Ry(k,A))**2+(z+k3(q,p)*c-Rz(k,A))**2
    return exp(-(a**2+b**2+c**2)/(sw(p)+sw(q)))*sum(k1(p,q,A%2,l)*exp(k2(p,q,A%2,l)*d) for l in range(13))
def pTf(k: Nat, i: Nat, j: Nat) -> Real:
    return fT(sw(mi(i)),oc(mi(i),0),oc(mi(i),1)+Ry(k,i//74),oc(mi(i),2)+Rz(k,i//74),sw(mi(j)),oc(mi(j),0),oc(mi(j),1)+Ry(k,j//74),oc(mi(j),2)+Rz(k,j//74))
@table(NP(),111,223)
def pTt(k: Nat, r: Nat, c: Nat) -> Real:
    return pTf(k,r,c-1) if r < c else pTf(k,c+111,r+111)
def pT(k: Nat, i: Nat, j: Nat) -> Real:
    return pTt(k,min(i,j),max(i,j)+1) if min(i,j) < 111 else pTt(k,max(i,j)-111,min(i,j)-111)
def pVf(k: Nat, A: Nat, i: Nat, j: Nat) -> Real:
    return qV(k,A,mi(i),i//74,mi(j),j//74)
@table(NP(),3,111,223)
def pVt(k: Nat, A: Nat, r: Nat, c: Nat) -> Real:
    return pVf(k,A,r,c-1) if r < c else pVf(k,A,c+111,r+111)
def pV(k: Nat, A: Nat, i: Nat, j: Nat) -> Real:
    return pVt(k,A,min(i,j),max(i,j)+1) if min(i,j) < 111 else pVt(k,A,max(i,j)-111,min(i,j)-111)
def pCf(k: Nat, A: Nat, i: Nat, j: Nat) -> Real:
    return fC(A%2,0,Ry(k,A),Rz(k,A),sw(ei(A,i)),oc(ei(A,i),0),oc(ei(A,i),1)+Ry(k,eA(A,i)),oc(ei(A,i),2)+Rz(k,eA(A,i)),sw(ei(A,j)),oc(ei(A,j),0),oc(ei(A,j),1)+Ry(k,eA(A,j)),oc(ei(A,j),2)+Rz(k,eA(A,j)))
@table(NP(),3,6,13)
def pCt(k: Nat, A: Nat, r: Nat, c: Nat) -> Real:
    return pCf(k,A,r,c-1) if r < c else pCf(k,A,c+6,r+6)
def pC(k: Nat, A: Nat, i: Nat, j: Nat) -> Real:
    return pCt(k,A,min(i,j),max(i,j)+1) if min(i,j) < 6 else pCt(k,A,max(i,j)-6,min(i,j)-6)
@table(NP(),3,222,52)
def pY(k: Nat, A: Nat, i: Nat, a: Nat) -> Real:
    return sum(wc(A%2,a,j)*pV(k,A,A*74+j,i) for j in range(74))
@table(NP(),3,222,12)
def pE(k: Nat, A: Nat, i: Nat, l: Nat) -> Real:
    return qV(k,A,ei(A,l),eA(A,l),mi(i),i//74)
@table(NP(),3,12,12)
def pEE(k: Nat, A: Nat, i: Nat, j: Nat) -> Real:
    return qV(k,A,ei(A,i),eA(A,i),ei(A,j),eA(A,j))
@table(NP(),3,8,222)
def pF(k: Nat, A: Nat, b: Nat, i: Nat) -> Real:
    return sum(ec(k,A,b,l)*pE(k,A,i,l) for l in range(12))
@table(NP(),3,8,52)
def pG(k: Nat, A: Nat, b: Nat, a: Nat) -> Real:
    return sum(wc(A%2,a,j)*pF(k,A,b,A*74+j) for j in range(74))
@table(NP(),3,222,8)
def pQ(k: Nat, A: Nat, i: Nat, b: Nat) -> Real:
    return pF(k,A,b,i)-sum(pG(k,A,b,a)*pY(k,A,i,a) for a in range(52))
@table(NP(),42,222)
def pz(k: Nat, r: Nat, i: Nat) -> Real:
    return 0 if md(k)+24 <= r else dsl(k,r)*sum(Xo(i//74%2,i%74,j)*dat(k,r,i//74*74+j) for j in range(i%74+1))
@table(NP(),222,42)
def pZ(k: Nat, i: Nat, r: Nat) -> Real:
    return 0 if md(k)+24 <= r else sum(pz(k,r,j)*pT(k,i,j) for j in range(222))
def pR(k: Nat, A: Nat, a: Nat, b: Nat) -> Real:
    return (real(1) if a == b else real(0))-(sum(ec(k,A,a,i)*sum(ec(k,A,b,j)*pEE(k,A,i,j) for j in range(12)) for i in range(12))-sum(pG(k,A,a,c)*pG(k,A,b,c) for c in range(52)))-(sum(ec(k,A,a,i)*sum(ec(k,A,b,j)*pC(k,A,i,j) for j in range(12)) for i in range(12))-2*sum(pz(k,md(k)+A*8+b,i)*pF(k,A,a,i) for i in range(222))+sum(pz(k,md(k)+A*8+a,i)*pZ(k,i,md(k)+A*8+b) for i in range(222)))/0.02
def pH(k: Nat, i: Nat, j: Nat) -> Real:
    return va(k)*pT(k,i,j)-sum(pV(k,A,i,j)+(pV(k,A,i,j)-sum(pY(k,A,i,a)*pY(k,A,j,a) for a in range(52))-sum(pQ(k,A,i,b)*pQ(k,A,j,b) for b in range(8)))/vs(k) for A in range(na(k)))+sum(pZ(k,i,a)*pZ(k,j,a) for a in range(md(k)))
def pM(k: Nat, i: Nat, j: Nat) -> Real:
    return fT2(sw(mi(i)),oc(mi(i),0),oc(mi(i),1)+Ry(k,i//74),oc(mi(i),2)+Rz(k,i//74),sw(mi(j)),oc(mi(j),0),oc(mi(j),1)+Ry(k,j//74),oc(mi(j),2)+Rz(k,j//74))
def pD(k: Nat) -> Real:
    @table(222,222)
    def M(i: Nat, j: Nat) -> Real:
        return 2*pM(k,i,j) if j < i else pM(k,i,j) if j == i else 0
    return sum(pz(k,a,i)*sum(pz(k,a,j)*M(i,j) for j in range(222)) for a in range(md(k)) for i in range(222))
assert all(0 < vl(k) and 0 < vs(k) and sum(e1(A%2)+de(A%2)+vs(k)*(e1(A%2)+de(A%2)+0.02) for A in range(na(k))) <= va(k) and all(psd(8,lambda a,b: pR(k,A,a,b)) for A in range(3)) and pD(k) <= vt(k) and psd(222,lambda i,j: 2*pH(k,i,j) if j < i else pH(k,i,j) if j == i else 0) for k in range(NP()))
# Covering the half plane. Node n is a rectangle.
def sd(f: Nat, A: Nat, y: Real, z: Real) -> Real:
    return (y-ay(f,A))**2+(z-az(f,A))**2
@table(128,2)
def tr(f: Nat, b: Nat) -> Real:
    return cos(-ang(f)) if b == 0 else sin(-ang(f))
def wy(n: Nat, y: Real, z: Real) -> Real:
    return tr(nf(n),0)*y-tr(nf(n),1)*z
def wz(n: Nat, y: Real, z: Real) -> Real:
    return tr(nf(n),1)*y+tr(nf(n),0)*z
def ce(n: Nat, i: Nat) -> Real:
    return (nY(n,0)+nY(n,1))/2 if i == 0 else (nZ(n,0)+nZ(n,1))/2
def bx(n: Nat, i: Nat, b: Nat) -> Real:
    hy = (nY(n,1)-nY(n,0))/2
    hz = (nZ(n,1)-nZ(n,0))/2
    return (wy(n,ce(n,0),ce(n,1)) if i == 0 else wz(n,ce(n,0),ce(n,1)))+(2*real(b)-1)*(abs(tr(nf(n),i))*hy+abs(tr(nf(n),1-i))*hz)
def sy(w: Nat) -> Real:
    return uy(w//2) if w%2 == 0 else -uy(w//2)
def fy(n: Nat, w: Nat) -> Real:
    return wy(n,sy(w),uz(w//2))
def fz(n: Nat, w: Nat) -> Real:
    return wz(n,sy(w),uz(w//2))
def ln(n: Nat, j: Nat, i: Nat, y: Real) -> Real:
    return fz(n,ev(n,j,i,0))+(y-fy(n,ev(n,j,i,0)))*((fz(n,ev(n,j,i,1))-fz(n,ev(n,j,i,0)))/(fy(n,ev(n,j,i,1))-fy(n,ev(n,j,i,0))))
def ch(n: Nat, i: Nat) -> Nat:
    return n-cd(n,i)
def gap(n: Nat, A: Nat) -> Real:
    return max(ay(nf(n),A)-bx(n,0,1),bx(n,0,0)-ay(nf(n),A))
def ne(n: Nat) -> Real:
    return min(gap(n,0),gap(n,1))
def mh(n: Nat, j: Nat, b: Nat) -> Real:
    return max(ln(n,j+1,0,bx(n,0,b)),ln(n,j+1,1,bx(n,0,b)))-min(ln(n,j,0,bx(n,0,b)),ln(n,j,1,bx(n,0,b)))
def mL(n: Nat, j: Nat, b: Nat) -> Real:
    return bx(n,1,1)-min(ln(n,j,0,bx(n,0,b)),ln(n,j,1,bx(n,0,b)))
def mU(n: Nat, j: Nat, b: Nat) -> Real:
    return max(ln(n,j+1,0,bx(n,0,b)),ln(n,j+1,1,bx(n,0,b)))-bx(n,1,0)
@table(NN()+1,2,3)
def nh(n: Nat, j: Nat, c: Nat) -> Real:
    return (max(mh(n,j,0),mh(n,j,1)) if c == 0 else max(mL(n,j,0),mL(n,j,1)) if c == 1 else max(mU(n,j,0),mU(n,j,1)))+0.000000000001 if kd(n) == 0 else 0
def vr(n: Nat, j: Nat) -> Real:
    m = min(nh(n,j,0)/2,min(nh(n,j,1),nh(n,j,2)))
    return m*(nh(n,j,0)-m)
def nk(n: Nat) -> Real:
    return max(vr(n,0),vr(n,1))/ne(n)**2+0.000000001
def nl(n: Nat) -> Real:
    return 1+exp(real(nlq(n))/100-8)
@table(NN()+1)
def nq(n: Nat) -> Real:
    return nl(n)-1-nl(n)*nk(n)
def dv(n: Nat, A: Nat, j: Nat, i: Nat, b: Nat) -> Real:
    return sd(0,A,sy(ev(n,j,i,b)),uz(ev(n,j,i,b)//2))
@table(NN()+1,2)
def mid(n: Nat, A: Nat) -> Real:
    return sqrt(min(min(min(min(min(min(min(min(min(min(min(dv(n,A,0,0,0),dv(n,A,0,0,1)),dv(n,A,0,1,0)),dv(n,A,0,1,1)),dv(n,A,1,0,0)),dv(n,A,1,0,1)),dv(n,A,1,1,0)),dv(n,A,1,1,1)),dv(n,A,2,0,0)),dv(n,A,2,0,1)),dv(n,A,2,1,0)),dv(n,A,2,1,1))*max(max(max(max(max(max(max(max(max(max(max(dv(n,A,0,0,0),dv(n,A,0,0,1)),dv(n,A,0,1,0)),dv(n,A,0,1,1)),dv(n,A,1,0,0)),dv(n,A,1,0,1)),dv(n,A,1,1,0)),dv(n,A,1,1,1)),dv(n,A,2,0,0)),dv(n,A,2,0,1)),dv(n,A,2,1,0)),dv(n,A,2,1,1))) if kd(n) == 0 else 0
@table(NN()+1,2,2)
def tv(n: Nat, A: Nat, b: Nat) -> Real:
    return pf(A+2,mid(n,A)) if b == 0 else pg(A+2,mid(n,A))
def tg(n: Nat, y: Real, z: Real) -> Real:
    return (tv(n,0,0)-tv(n,0,1)*(sd(nf(n),0,y,z)-mid(n,0))+(tv(n,1,0)-tv(n,1,1)*(sd(nf(n),1,y,z)-mid(n,1)))+Cd())/2
def eo(n: Nat, A: Nat, u: Nat, v: Nat) -> Real:
    y = fy(n,v)-fy(n,u)
    z = fz(n,v)-fz(n,u)
    m = max(bx(n,0,0),min(bx(n,0,1),(fy(n,u)+fy(n,v))/2))
    return (y*(az(nf(n),A)-fz(n,u))-z*(ay(nf(n),A)-fy(n,u)))**2-(y**2+z**2)*(y**2/(nl(n)-1)+z**2/nq(n))*((m-fy(n,u))*(fy(n,v)-m)/y**2)
def mx(n: Nat, A: Nat) -> Real:
    return max((nY(n,0)-ay(0,A))**2,(nY(n,1)-ay(0,A))**2)+max((nZ(n,0)-az(0,A))**2,(nZ(n,1)-az(0,A))**2)
Rf = 1.218+2*fp(0)+fp(1)
assert 4 <= NP() and all(vl(k) == 1 and ang(vf(k)) == 0 for k in range(4)) and va(2)+va(0) <= al and va(1) <= al and va(3) <= al and 0 < fp(0) and 0 < fp(2) and 1 < fp(2)*fp(1) and 2*(vt(3)+vt(1))+20*(al*(pi/2*fp(2))**2/2+pf(0,fp(0)**2)+pf(1,fp(0)**2)) <= Cd()
assert all((0 < nq(n) and 0 < ne(n) and all(vr(n,j) < nk(n)*ne(n)**2 for j in range(2)) and all(fy(n,ev(n,j,0,0)) <= bx(n,0,0) and bx(n,0,1) <= fy(n,ev(n,j,1,1)) and (ev(n,j,1,0) == ev(n,j,0,1) or ev(n,j,1,0) == ev(n,j,0,0)) and all(fy(n,ev(n,j,i,0)) < fy(n,ev(n,j,i,1)) and all(0 < eo(n,A,ev(n,j,i,0),ev(n,j,i,1)) for A in range(2)) and all(4 <= ev(n,j,i,b)//2 and ev(n,j,i,b)//2 < NP() and va(ev(n,j,i,b)//2)*vl(ev(n,j,i,b)//2)**2 <= al and nl(n) <= vl(ev(n,j,i,b)//2) and vt(ev(n,j,i,b)//2) <= tg(n,fy(n,ev(n,j,i,b)),fz(n,ev(n,j,i,b))) for b in range(2)) for i in range(2)) for j in range(3)) and all(ln(n,0,i,bx(n,0,b)) < bx(n,1,0) and bx(n,1,1) <= ln(n,2,i,bx(n,0,b)) and all(ln(n,j+1,m,bx(n,0,b))-ln(n,j,i,bx(n,0,b)) <= nh(n,j,0) and bx(n,1,1)-ln(n,j,i,bx(n,0,b)) <= nh(n,j,1) and ln(n,j+1,m,bx(n,0,b))-bx(n,1,0) <= nh(n,j,2) for j in range(2) for m in range(2)) for i in range(2) for b in range(2))) if kd(n) == 0 else (ch(n,0) < n and ch(n,1) < n and nY(ch(n,0),0) <= nY(n,0) and nZ(ch(n,0),0) <= nZ(n,0) and nY(n,1) <= nY(ch(n,1),1) and nZ(n,1) <= nZ(ch(n,1),1) and (nY(ch(n,1),0) <= nY(ch(n,0),1) and nZ(n,1) <= nZ(ch(n,0),1) and nZ(ch(n,1),0) <= nZ(n,0) or nZ(ch(n,1),0) <= nZ(ch(n,0),1) and nY(n,1) <= nY(ch(n,0),1) and nY(ch(n,1),0) <= nY(n,0))) if kd(n) == 1 else 2*(vt(2)+vt(0)) <= pf(2,mx(n,0))+pf(3,mx(n,1))+Cd() if kd(n) == 3 else Rf**2 <= max(0,max(nY(n,0),-nY(n,1)))**2+max(0,max(nZ(n,0),-nZ(n,1)))**2 for n in range(NN()+1))
assert ang(0) == 0 and nY(NN(),0) <= 0 and Rf <= nY(NN(),1) and nZ(NN(),0) <= -Rf and Rf <= nZ(NN(),1)
```

The certificate's arrays, by value or by size: rr: 14000; rG: 2 × 5 × 14000; rK: 2 × 5 × 13999; nm = [[6, 5, 3, 2, 0], [6, 5, 3, 2, 0]]; e0 = [0.13040000000000007, 0.14460000000000048]; de = [0.033, 0.04200000000000001]; wc: 2 × 52 × 74; xc: 2 × 102 × 499; zc: 2 × 102 × 74; pc0: 4 × 13; ps0: 4 × 13; So: 2 × 5000; co = [0.0014213228818252318, 0.007838955473470402]; cp = [0.002902695277702831, 0.0038356955266789085]; q0 = [[1.5341796875, 0.83349609375, 1.652099609375, 1.980224609375], [0.85693359375, 1.12451171875, 4.6123046875, 1.40625]]; ss0: 2 × 4; S0d = 0.3466796875; etad = 7.481021450584829e-06; rn: 2 × 5 × 9; ls: 665; oc: 665 × 3; hC: 10 × 80; Xo: 2 × 74 × 74; md: 1439; vt: 1439; ec: 1439 × 3 × 8 × 12; dsl: 1439 × 42; vs: 1439; va: 1439; vl: 1439; uy: 1439; uz: 1439; b0: 1439 × 42 × 222; b1: 1439 × 42 × 222; b2: 1439 × 42 × 222; ang: 128; Cd = 90.3454962093462; nY: 56717 × 2; nZ: 56717 × 2; fp = [2.799999999999997, 3.3445286035117907, 0.29902569795632317]; NP = 1439; NN = 56716; kd: 56717; nf: 56717; cd: 56717 × 2; ev: 56717 × 3 × 2 × 2; nlq: 56717.

The calls to `show` printed:

```text
[-170.7400001000000593148629 +/- 2.67e-23]
[-150.4017748395613677749705 +/- 4.56e-8]
```

## Proof

Comments that start with `-->` or `/->` are Lean's own output: what is new in the first goal and its hypotheses before the next tactic, apart from very long entries. In them, … is a subterm that hasn't changed since that goal or hypothesis was last shown.

```lean
open MeasureTheory Real Filter Topology
open Finset (range sum_congr sum_add_distrib sum_sub_distrib mul_sum sum_mul sum_nonneg sum_le_sum sum_comm)
noncomputable section
section
macro "cring" : tactic => `(tactic| repeat (first | rfl | ring1 | (refine Finset.sum_congr rfl fun _ _ => ?_) | (refine integral_congr_ae (ae_of_all _ fun _ => ?_); beta_reduce)))
notation "Fn" => Space → ℝ
def ee (k : Fin 3) : Space := EuclideanSpace.single k 1
def pd (k : Fin 3) (f : Fn) : Fn := fun x => fderiv ℝ f x (ee k)
abbrev Sq (f : Fn) := MemLp f 2 volume
lemma imul {f g : Fn} (a : Sq f) (b : Sq g) : Integrable fun x => f x * g x := a.integrable_mul b
lemma nsq (x : Space) : ‖x‖^2 = x 0^2+x 1^2+x 2^2 := by
  simp [EuclideanSpace.norm_sq_eq, Fin.sum_univ_three]
lemma sext {x y : Space} (a : x 0=y 0) (b : x 1=y 1) (c : x 2=y 2) : x=y := by
  ext i; fin_cases i <;> assumption
@[simp] lemma eea (k j) : ee k j = if j=k then 1 else 0 := by simp [ee]
lemma fdx (f : Fn) (x v : Space) : fderiv ℝ f x v = v 0*pd 0 f x+v 1*pd 1 f x+v 2*pd 2 f x := by
  have : v = v 0•ee 0+v 1•ee 1+v 2•ee 2 := by apply sext <;> simp
  conv_lhs => rw [this]
  simp [pd]
lemma df {f : Fn} (h : ContDiff ℝ 1 f) : Differentiable ℝ f := h.differentiable (by simp)
lemma cpd {f : Fn} (h : ContDiff ℝ 1 f) (k) : Continuous (pd k f) :=
  (h.continuous_fderiv (by simp)).clm_apply continuous_const
lemma pd_add {f g : Fn} (a : ContDiff ℝ 1 f) (b : ContDiff ℝ 1 g) (k) : pd k (f+g) = pd k f+pd k g := by
  ext x; simp [pd, fderiv_add (df a x) (df b x)]
lemma pd_smul {f : Fn} (a : ContDiff ℝ 1 f) (c : ℝ) (k) : pd k (c•f) = c•pd k f := by
  ext x; simp [pd, fderiv_const_smul (df a x)]
lemma pd_mul {f g : Fn} (a : ContDiff ℝ 1 f) (b : ContDiff ℝ 1 g) (k x) : pd k (fun x => f x*g x) x = pd k f x*g x+f x*pd k g x := by
  simp [pd, fderiv_fun_mul (df a x) (df b x)]; ring
lemma pd_comp {f : Fn} (a : ContDiff ℝ 1 f) {g : ℝ → ℝ} {d x} (b : HasDerivAt g d (f x)) (k) : pd k (fun x => g (f x)) x = d*pd k f x :=
  congrArg (· (ee k)) (b.comp_hasFDerivAt x (df a x).hasFDerivAt).fderiv
def ds (x R : Space) : ℝ := (x 0-R 0)^2+(x 1-R 1)^2+(x 2-R 2)^2
lemma dsn (x R) : ds x R = ‖x-R‖^2 := by rw [nsq]; rfl
lemma ds0 (x R) : 0 ≤ ds x R := by unfold ds; positivity
lemma dsc (x R) : ds x R = ds R x := by unfold ds; ring
@[fun_prop] lemma cds (R) {n} : ContDiff ℝ n (fun x => ds x R) := by unfold ds; /-> ⊢ ContDiff ℝ n fun x => (x.ofLp 0 - R.ofLp 0) ^ 2 + (x.ofLp 1 - R.ofLp 1) ^ 2 + (x.ofLp 2 - R.ofLp 2) ^ 2 -/ fun_prop
@[fun_prop] lemma cds' {X} [TopologicalSpace X] {f g : X → Space} (a : Continuous f) (b : Continuous g) : Continuous fun x => ds (f x) (g x) := by unfold ds; /-> ⊢ Continuous[inst✝, _] fun x => ((f x).ofLp 0 - (g x).ofLp 0) ^ 2 + ((f x).ofLp 1 - (g x).ofLp 1) ^ 2 + ((f x).ofLp 2 - (g x).ofLp 2) ^ 2 -/ fun_prop
lemma pd_ds (R k x) : pd k (fun x => ds x R) x = 2*(x k-R k) := by
  simp only [pd,dsn]
  --> ⊢ (fderiv ℝ (fun x => ‖x - R‖ ^ 2) x) (ee k) = 2 * (x.ofLp k - R.ofLp k)
  rw [((hasFDerivAt_sub_const R).norm_sq).fderiv]; /-> ⊢ (2 • (innerSL ℝ) (x - R) ∘SL ContinuousLinearMap.id ℝ Space) (ee k) = 2 * (x.ofLp k - R.ofLp k) -/ simp [ee,EuclideanSpace.inner_single_right]
lemma pd_co (k j x) : pd k (fun x => x j) x = ee k j :=
  congrArg (· (ee k)) (EuclideanSpace.proj (𝕜:=ℝ) j).fderiv
lemma pd_cs (k x) (c : ℝ) : pd k (fun x => x k-c) x = 1 := by
  have := pd_co k k x
  --> this : pd k (fun x => x.ofLp k) x = (ee k).ofLp k
  simpa [pd,fderiv_sub_const] using this
lemma dsk (x R : Space) (k) : (x k-R k)^2 ≤ ds x R := by
  unfold ds; fin_cases k <;> simp <;> nlinarith [sq_nonneg (x 0-R 0),sq_nonneg (x 1-R 1),sq_nonneg (x 2-R 2)]
def HS : Submodule ℝ Fn where
  carrier := {f | ContDiff ℝ 1 f ∧ Sq f ∧ ∀ k, Sq (pd k f)}
  add_mem' a b := ⟨a.1.add b.1,a.2.1.add b.2.1,fun k => by rw [pd_add a.1 b.1]; /-> ⊢ Sq (pd k a✝ + pd k b✝) -/ exact (a.2.2 k).add (b.2.2 k)⟩
  zero_mem' := ⟨contDiff_const,MemLp.zero,fun k => by unfold pd; /-> ⊢ Sq fun x => (fderiv ℝ 0 x) (ee k) -/ simp⟩
  smul_mem' c _ a := ⟨a.1.const_smul c,a.2.1.const_smul c,fun k => by rw [pd_smul a.1]; /-> ⊢ Sq (c • pd k x✝) -/ exact (a.2.2 k).const_smul c⟩
lemma h1 (f : HS) : ContDiff ℝ 1 f.1 := f.2.1
lemma h2 (f : HS) : Sq f.1 := f.2.2.1
lemma h3 (f : HS) (k) : Sq (pd k f.1) := f.2.2.2 k
@[fun_prop] lemma hc (f : HS) : Continuous f.1 := (h1 f).continuous
@[fun_prop] lemma hcp (f : HS) (k) : Continuous (pd k f.1) := cpd (h1 f) k
lemma csH {f : Fn} (a : ContDiff ℝ 1 f) (b : HasCompactSupport f) : f ∈ HS :=
  ⟨a,a.continuous.memLp_of_hasCompactSupport b,fun k => (cpd a k).memLp_of_hasCompactSupport (b.fderiv_apply ℝ _)⟩
def Bd (w : Fn) := Continuous w ∧ ∃ C, ∀ x, |w x| ≤ C
lemma Bd.i {w f : Fn} (h : Bd w) (a : Integrable f) : Integrable fun x => w x*f x := by
  obtain ⟨c,C,h⟩ := h
  --> c : Continuous w;  C : ℝ;  h : ∀ (x : Space), |w x| ≤ C
  exact a.bdd_mul c.aestronglyMeasurable (ae_of_all _ h)
lemma Bd.sq {w f : Fn} (h : Bd w) (a : Sq f) : Sq fun x => w x*f x := by
  obtain ⟨c,C,h⟩ := h
  --> c : Continuous w;  C : ℝ;  h : ∀ (x : Space), |w x| ≤ C
  exact a.of_le_mul (c:=C) (c.aestronglyMeasurable.mul a.1) (ae_of_all _ fun x => by rw [norm_mul]; gcongr; /-> x : Space  ⊢ ‖w x‖ ≤ C -/ exact h x)
lemma Bd.c (c : ℝ) : Bd fun _ => c := ⟨continuous_const,_,fun _ => le_rfl⟩
lemma Bd.add {f g} (a : Bd f) (b : Bd g) : Bd fun x => f x+g x := by
  obtain ⟨a,A,h⟩ := a; obtain ⟨b,B,k⟩ := b
  exact ⟨a.add b,A+B,fun x => (abs_add_le _ _).trans (add_le_add (h x) (k x))⟩
lemma Bd.mul {f g} (a : Bd f) (b : Bd g) : Bd fun x => f x*g x := by
  obtain ⟨a,A,h⟩ := a; obtain ⟨b,B,k⟩ := b
  exact ⟨a.mul b,A*B,fun x => norm_mul_le_of_le (a₁:=f x) (a₂:=g x) (h x) (k x)⟩
lemma Bd.sum {f : ℕ → Fn} (a : ∀ i, Bd (f i)) (n) : Bd fun x => ∑ i ∈ range n, f i x := by
  induction n with
  --> ⊢ Bd fun x => ∑ i ∈ range 0, f i x
  | zero => exact Bd.c 0
  --> h : Bd fun x => ∑ i ∈ range n, f i x  ⊢ Bd fun x => ∑ i ∈ range (n + 1), f i x
  | succ n h => simpa only [Finset.sum_range_succ] using h.add (a n)
lemma Bd.le {f g} (a : Bd f) (b : Continuous g) (h : ∀ x, |g x| ≤ f x) : Bd g := by
  obtain ⟨a,A,k⟩ := a
  --> a : Continuous f;  A : ℝ;  k : ∀ (x : Space), |f x| ≤ A
  exact ⟨b,A,fun x => (h x).trans (le_of_abs_le (k x))⟩
section
variable {X : Type} [MeasurableSpace X] {μ : Measure X} {f g : X → ℝ} {a b : ℝ}
structure HI (μ : Measure X) (f : X → ℝ) (a : ℝ) : Prop where
  i : Integrable f μ
  e : ∫ x, f x ∂μ = a
lemma hi (h : Integrable f μ) : HI μ f (∫ x, f x ∂μ) := ⟨h,rfl⟩
lemma HI.add (h : HI μ f a) (k : HI μ g b) : HI μ (fun x => f x+g x) (a+b) := ⟨h.1.add k.1,by rw [integral_add h.1 k.1,h.2,k.2]⟩
lemma HI.sub (h : HI μ f a) (k : HI μ g b) : HI μ (fun x => f x-g x) (a-b) := ⟨h.1.sub k.1,by rw [integral_sub h.1 k.1,h.2,k.2]⟩
lemma HI.mul (h : HI μ f a) (c : ℝ) : HI μ (fun x => c*f x) (c*a) := ⟨h.1.const_mul c,by rw [integral_const_mul,h.2]⟩
lemma HI.sum {ι : Type} {f : ι → X → ℝ} {a : ι → ℝ} (s : Finset ι) (h : ∀ i ∈ s, HI μ (f i) (a i)) : HI μ (fun x => ∑ i ∈ s, f i x) (∑ i ∈ s, a i) := …  -- left out, as it's much like another proof
lemma HI.le (h : HI μ f a) (k : HI μ g b) (l : ∀ x, f x ≤ g x) : a ≤ b := h.2 ▸ k.2 ▸ integral_mono h.1 k.1 l
lemma HI.pos (h : HI μ f a) (l : ∀ x, 0 ≤ f x) : 0 ≤ a := h.2 ▸ integral_nonneg l
lemma HI.cg (h : HI μ f a) (l : ∀ x, f x = g x) (e : a=b) : HI μ g b := by rwa [← e,← funext l]
lemma HI.eq (h : HI μ f a) (k : HI μ g b) (l : ∀ x, f x = g x) : a = b := (h.cg l rfl).2.symm.trans k.2
end
abbrev BF := HS →ₗ[ℝ] HS →ₗ[ℝ] ℝ
def mkB (b : HS → HS → ℝ) (s : ∀ f g, b f g=b g f) (a : ∀ f g h, b (f+g) h=b f h+b g h) (m : ∀ (c:ℝ) f g, b (c•f) g=c*b f g) : BF :=
  LinearMap.mk₂ ℝ b a m (fun f g h => by simp only [s f,a]) (fun c f g => by simp only [s f,m,smul_eq_mul])
lemma iT (f g : HS) : Integrable fun x => (∑ k, pd k f.1 x*pd k g.1 x)/2 :=
  (integrable_finset_sum _ fun k _ => imul (h3 f k) (h3 g k)).div_const _
def TT : BF := mkB (fun f g => ∫ x, (∑ k, pd k f.1 x*pd k g.1 x)/2) (by simp [mul_comm])
  (fun f g h => by rw [← integral_add (iT _ _) (iT _ _)]; /-> ⊢ ∫ (x : Space), (∑ k, pd k (↑(f + g)) x * pd k (↑h) x) / 2 = ∫ (a : Space), (∑ k, pd k (↑f) a * pd k (↑h) a) / 2 + (∑ k, pd k (↑g) a * pd k (↑h) a) / 2 -/ simp [pd_add (h1 f) (h1 g),add_mul,sum_add_distrib,add_div])
  (fun c f g => by rw [← integral_const_mul]; simp [pd_smul (h1 f),Fin.sum_univ_three]; /-> ⊢ ∫ (x : Space), (c * pd 0 (↑f) x * pd 0 (↑g) x + c * pd 1 (↑f) x * pd 1 (↑g) x + c * pd 2 (↑f) x * pd 2 (↑g) x) / 2 = ∫ (a : Space), c * ((pd 0 (↑f) a * pd 0 (↑g) a + pd 1 (↑f) a * pd 1 (↑g) a + pd 2 (↑f) a * pd 2 (↑g) a) / 2) -/ cring)
lemma hT (f g : HS) : HI volume (fun x => (∑ k, pd k f.1 x*pd k g.1 x)/2) (TT f g) := hi (iT f g)
def VV {w} (h : Bd w) : BF := mkB (fun f g => ∫ x, w x*(f.1 x*g.1 x)) (by intros; /-> f✝ g✝ : ↥HS  ⊢ ∫ (x : Space), w x * (↑f✝ x * ↑g✝ x) = ∫ (x : Space), w x * (↑g✝ x * ↑f✝ x) -/ cring)
  (fun f g k => by rw [← integral_add (h.i (imul (h2 _) (h2 _))) (h.i (imul (h2 _) (h2 _)))]; simp; /-> ⊢ ∫ (x : Space), w x * ((↑f x + ↑g x) * ↑k x) = ∫ (a : Space), w a * (↑f a * ↑k a) + w a * (↑g a * ↑k a) -/ cring)
  (fun c f g => by rw [← integral_const_mul]; simp; /-> ⊢ ∫ (x : Space), w x * (c * ↑f x * ↑g x) = ∫ (a : Space), c * (w a * (↑f a * ↑g a)) -/ cring)
lemma hV {w} (h : Bd w) (f g : HS) : HI volume (fun x => w x*(f.1 x*g.1 x)) (VV h f g) := hi (h.i (imul (h2 _) (h2 _)))
lemma Ts (f g) : TT f g=TT g f := (hT f g).eq (hT g f) (by simp [mul_comm])
lemma Vs {w} (h : Bd w) (f g) : VV h f g=VV h g f := (hV h f g).eq (hV h g f) (by intro; /-> x✝ : Space  ⊢ w x✝ * (↑f x✝ * ↑g x✝) = w x✝ * (↑g x✝ * ↑f x✝) -/ ring)
lemma Tp (f) : 0 ≤ TT f f := (hT f f).pos fun x => by simp only [← sq]; /-> ⊢ 0 ≤ (∑ x_1, pd x_1 (↑f) x ^ 2) / 2 -/ positivity
attribute [irreducible] TT VV
lemma ibp {f g : Fn} (a : ContDiff ℝ 1 f) (b : ContDiff ℝ 1 g) (k) (c : Integrable fun x => pd k f x*g x) (d : Integrable fun x => f x*pd k g x) (e : Integrable fun x => f x*g x) :
    HI volume (fun x => pd k f x*g x+f x*pd k g x) 0 := by
  refine ((hi c).add (hi d)).cg (fun _ => rfl) ?_
  --> ⊢ (∫ (x : Space), pd k f x * g x) + ∫ (x : Space), f x * pd k g x = 0
  unfold pd
  --> ⊢ (∫ (x : Space), (fderiv ℝ f x) (ee k) * g x) + ∫ (x : Space), f x * (fderiv ℝ g x) (ee k) = 0
  rw [integral_mul_fderiv_eq_neg_fderiv_mul_of_integrable c d e (fun x _ => df a x) (fun x _ => df b x)]; /-> ⊢ (∫ (x : Space), (fderiv ℝ f x) (ee k) * g x) + -∫ (x : Space), (fderiv ℝ f x) (ee k) * g x = 0 -/ simp
lemma hardy0 (f : HS) (R) {d : ℝ} (hd : 0<d) : Integrable (fun x => (ds x R+d)⁻¹*(f.1 x*f.1 x)) ∧ ∫ x, (ds x R+d)⁻¹*(f.1 x*f.1 x) ≤ 8*TT f f := by
  have p x : 0 < ds x R+d := by linarith [ds0 x R]
  let w : Fn := fun x => (ds x R+d)⁻¹
  have w1 x : w x*(ds x R+d)=1 := inv_mul_cancel₀ (p x).ne'
  have w0 x : 0<w x := inv_pos.2 (p x)
  have cw : ContDiff ℝ 1 w := ContDiff.inv (by fun_prop) fun x => (p x).ne'
  have bw : Bd w := ⟨cw.continuous,d⁻¹,fun x => by rw [abs_of_pos (w0 x)]; /-> x : Space  ⊢ w x ≤ d⁻¹ -/ exact inv_anti₀ hd (by linarith [ds0 x R])⟩
  let F (k) : Fn := fun x => (x k-R k)*w x
  have cF k : ContDiff ℝ 1 (F k) := by unfold F; /-> ⊢ ContDiff ℝ 1 fun x => (x.ofLp k - R.ofLp k) * w x -/ fun_prop
  have bF k : Bd (F k) := (bw.add (Bd.c 1)).le (cF k).continuous fun x => by
    --> k : Fin 3;  x : Space  ⊢ |F k x| ≤ w x + 1
    have : |x k-R k| ≤ 1+(ds x R+d) := by rw [abs_le]; have := dsk x R k; /-> this : (x.ofLp k - R.ofLp k) ^ 2 ≤ ds x R  ⊢ -(1 + (ds x R + d)) ≤ x.ofLp k - R.ofLp k ∧ x.ofLp k - R.ofLp k ≤ 1 + (ds x R + d) -/ constructor <;> nlinarith [sq_nonneg (x k-R k+1),sq_nonneg (x k-R k-1)]
    simp only [F]; rw [abs_mul,abs_of_pos (w0 x)]; /-> ⊢ |x.ofLp k - R.ofLp k| * w x ≤ w x + 1 -/ nlinarith [w0 x,w1 x]
  have dF k x : pd k (F k) x = w x+(-2)*(F k x*F k x) := by
    rw [pd_mul (by fun_prop) cw,pd_cs,pd_comp (cds R) (g:=fun t => (t+d)⁻¹) (((hasDerivAt_id' _).add_const d).fun_inv (p x).ne'),pd_ds]
    --> ⊢ 1 * w x + (x.ofLp k - R.ofLp k) * (-1 / (ds x R + d) ^ 2 * (2 * (x.ofLp k - R.ofLp k))) = w x + -2 * (F k x * F k x)
    simp only [F,w,div_eq_mul_inv,← inv_pow]; /-> ⊢ 1 * (ds x R + d)⁻¹ + (x.ofLp k - R.ofLp k) * (-1 * (ds x R + d)⁻¹ ^ 2 * (2 * (x.ofLp k - R.ofLp k))) = (ds x R + d)⁻¹ + -2 * ((x.ofLp k - R.ofLp k) * (ds x R + d)⁻¹ * ((x.ofLp k - R.ofLp k) * (ds x R + d)⁻¹)) -/ ring
  have ff := imul (h2 f) (h2 f)
  --> ff : Integrable (fun x => ↑f x * ↑f x) volume
  have I k := ibp (cF k) ((h1 f).mul (h1 f)) k (by simp only [dF]; /-> k : Fin 3  ⊢ Integrable (fun x => (w x + -2 * (F k x * F k x)) * (↑f x * ↑f x)) volume -/ exact (bw.add ((Bd.c _).mul ((bF k).mul (bF k)))).i ff)
    (by simp only [pd_mul (h1 f) (h1 f)]; exact (bF k).i ((imul (h3 f k) (h2 f)).add (imul (h2 f) (h3 f k)))) ((bF k).i ff)
  --> I : ∀ (k : Fin 3), HI volume (fun x => pd k (F k) x * (↑f x * ↑f x) + F k x * pd k (fun x => ↑f x * ↑f x) x) 0
  refine ⟨bw.i ff,?_⟩
  --> ⊢ ∫ (x : Space), (ds x R + d)⁻¹ * (↑f x * ↑f x) ≤ 8 * (TT f) f
  refine ((hi (bw.i ff)).le (((hT f f).mul 8).add ((((I 0).add (I 1)).add (I 2)).mul 2)) fun x => ?_).trans (by simp)
  --> x : Space
  --> ⊢ w x * (↑f x * ↑f x) ≤ 8 * ((∑ k, pd k (↑f) x * pd k (↑f) x) / 2) + 2 * (pd 0 (F 0) x * (↑f x * ↑f x) + F 0 x * pd 0 (fun x => ↑f x * ↑f x) x + (pd 1 (F 1) x * (↑f x * ↑f x) + F 1 x * pd 1 (fun x => ↑f x * ↑f x) x) + (pd 2 (F 2) x * (↑f x * ↑f x) + F 2 x * pd 2 (fun x => ↑f x * ↑f x) x))
  simp only [dF,pd_mul (h1 f) (h1 f),Fin.sum_univ_three]
  have : F 0 x^2+F 1 x^2+F 2 x^2+d*w x^2=w x := by have := w1 x; simp only [F,ds] at *; linear_combination w x*this
  have s k := sq_nonneg (2*pd k f.1 x+F k x*f.1 x)
  --> s : ∀ (k : Fin 3), 0 ≤ (2 * pd k (↑f) x + F k x * ↑f x) ^ 2  ⊢ (long)
  have t : 0 ≤ d*w x^2*f.1 x^2 := by positivity
  linear_combination s 0+s 1+s 2+5*t+5*f.1 x^2*this
lemma dsp {x R} (h : x≠R) : 0<ds x R := by rw [dsn]; /-> ⊢ 0 < ‖x - R‖ ^ 2 -/ exact pow_pos (norm_pos_iff.2 (sub_ne_zero.2 h)) 2
lemma aen (R : Space) : ∀ᵐ x, x≠R := Measure.ae_ne _ R
lemma fatou {G : ℕ → Fn} {f : Fn} (t : ∀ᵐ x, Tendsto (fun n => G n x) atTop (𝓝 (f x))) (m : ∀ n, AEStronglyMeasurable (G n) volume)
    (h : liminf (fun n => ∫⁻ x, ‖G n x‖ₑ) atTop ≠ ⊤) : Integrable f :=
  ⟨aestronglyMeasurable_of_tendsto_ae _ m t,((lintegral_congr_ae (t.mono fun x k => k.enorm.liminf_eq.symm)).trans_le (lintegral_liminf_le' fun n => (m n).enorm)).trans_lt h.lt_top⟩
lemma hardy (f : HS) (R) : Integrable (fun x => (ds x R)⁻¹*(f.1 x*f.1 x)) ∧ ∫ x, (ds x R)⁻¹*(f.1 x*f.1 x) ≤ 8*TT f f := by
  let F (n : ℕ) (x) := (ds x R+1/(n+1))⁻¹*(f.1 x*f.1 x)
  have h (n : ℕ) := hardy0 f R (d:=1/(n+1)) (by positivity)
  --> h : ∀ (n : ℕ), Integrable (fun x => (ds x R + 1 / (↑n + 1))⁻¹ * (↑f x * ↑f x)) volume ∧ ∫ (x : Space), (ds x R + 1 / (↑n + 1))⁻¹ * (↑f x * ↑f x) ≤ 8 * (TT f) f
  have t : ∀ᵐ x, Tendsto (F · x) atTop (𝓝 ((ds x R)⁻¹*(f.1 x*f.1 x))) := (aen R).mono fun x k =>
    (Tendsto.inv₀ (by simpa using tendsto_one_div_add_atTop_nhds_zero_nat.const_add (ds x R)) (dsp k).ne').mul_const _
  have i : Integrable (fun x => (ds x R)⁻¹*(f.1 x*f.1 x)) := by
    refine fatou t (fun n => (h n).1.1) (ne_top_of_le_ne_top (ENNReal.ofReal_ne_top (r:=8*TT f f)) (liminf_le_of_frequently_le' (.of_forall fun n => ?_)))
    --> n : ℕ  ⊢ ∫⁻ (x : Space), ‖F n x‖ₑ ≤ ENNReal.ofReal (8 * (TT f) f)
    rw [← ofReal_integral_norm_eq_lintegral_enorm (h n).1]
    --> ⊢ ENNReal.ofReal (∫ (x : Space), ‖(ds x R + 1 / (↑n + 1))⁻¹ * (↑f x * ↑f x)‖) ≤ ENNReal.ofReal (8 * (TT f) f)
    refine ENNReal.ofReal_le_ofReal (le_of_eq_of_le ?_ (h n).2)
    --> ⊢ ∫ (x : Space), … = ∫ (x : Space), (ds x R + 1 / (↑n + 1))⁻¹ * (↑f x * ↑f x)
    congr 1; ext x; have := ds0 x R; /-> x : Space;  this : 0 ≤ ds x R  ⊢ ‖(ds x R + 1 / (↑n + 1))⁻¹ * (↑f x * ↑f x)‖ = (ds x R + 1 / (↑n + 1))⁻¹ * (↑f x * ↑f x) -/ exact abs_of_nonneg (by rw [← sq]; /-> ⊢ 0 ≤ (ds x R + 1 / (↑n + 1))⁻¹ * ↑f x ^ 2 -/ positivity)
  refine ⟨i,le_of_tendsto' (integral_tendsto_of_tendsto_of_monotone (fun n => (h n).1) i (ae_of_all _ fun x a b k => ?_) t) fun n => (h n).2⟩
  --> x : Space;  a b : ℕ;  k : a ≤ b
  --> ⊢ (fun n => (ds x R + 1 / (↑n + 1))⁻¹ * (↑f x * ↑f x)) a ≤ (fun n => (ds x R + 1 / (↑n + 1))⁻¹ * (↑f x * ↑f x)) b
  have := ds0 x R; simp only [← sq]; /-> this : 0 ≤ ds x R  ⊢ (ds x R + 1 / (↑a + 1))⁻¹ * ↑f x ^ 2 ≤ (ds x R + 1 / (↑b + 1))⁻¹ * ↑f x ^ 2 -/ gcongr
def gn (s d : ℝ) := exp (-d/s)/√(π*s)^3
lemma gnp (s d) : 0 ≤ gn s d := by unfold gn; positivity
lemma gna {s a b : ℝ} (h : 0<s) (k : a≤b) : gn s b ≤ gn s a := by unfold gn; gcongr
@[fun_prop] lemma gnc (s) {n} : ContDiff ℝ n (gn s) := by unfold gn; /-> ⊢ ContDiff ℝ n fun d => rexp (-d / s) / √(π * s) ^ 3 -/ fun_prop
@[fun_prop] lemma gnc' (s) : Continuous (gn s) := by unfold gn; /-> ⊢ Continuous fun d => rexp (-d / s) / √(π * s) ^ 3 -/ fun_prop
lemma gnd (s d) : HasDerivAt (gn s) (-gn s d/s) d :=
  (((hasDerivAt_neg' d).div_const s).exp.div_const _).congr_deriv (by unfold gn; /-> ⊢ rexp (-d / s) * (-1 / s) / √(π * s) ^ 3 = -(rexp (-d / s) / √(π * s) ^ 3) / s -/ ring)
lemma gnt (s a b) : gn s a*(1-(b-a)/s) ≤ gn s b := by
  have : gn s b=gn s a*exp (-((b-a)/s)) := by unfold gn; rw [div_mul_eq_mul_div,← exp_add]; congr 2; /-> ⊢ -b / s = -a / s + -((b - a) / s) -/ ring
  rw [this]; /-> ⊢ gn s a * (1 - (b - a) / s) ≤ gn s a * rexp (-((b - a) / s)) -/ exact mul_le_mul_of_nonneg_left (one_sub_le_exp_neg _) (gnp _ _)
structure Pot where
  n : ℕ
  c : ℕ → ℝ
  s : ℕ → ℝ
  hc : ∀ k, 0 ≤ c k
  hs : ∀ k, 0 < s k
namespace Pot
variable (P : Pot)
def f (d : ℝ) := ∑ k ∈ range P.n, P.c k*gn (P.s k) d
def g (d : ℝ) := ∑ k ∈ range P.n, P.c k*gn (P.s k) d/P.s k
lemma p (d) : 0 ≤ P.f d := sum_nonneg fun k _ => mul_nonneg (P.hc k) (gnp _ _)
lemma gp (d) : 0 ≤ P.g d := sum_nonneg fun k _ => div_nonneg (mul_nonneg (P.hc k) (gnp _ _)) (P.hs k).le
lemma a {a b} (h : a≤b) : P.f b ≤ P.f a := sum_le_sum fun k _ => mul_le_mul_of_nonneg_left (gna (P.hs k) h) (P.hc k)
lemma t (a b) : P.f a-P.g a*(b-a) ≤ P.f b := by
  simp only [f,g,sum_mul,← sum_sub_distrib]
  --> ⊢ ∑ x ∈ range P.n, (P.c x * gn (P.s x) a - P.c x * gn (P.s x) a / P.s x * (b - a)) ≤ ∑ k ∈ range P.n, P.c k * gn (P.s k) b
  exact sum_le_sum fun k _ => by linear_combination mul_le_mul_of_nonneg_left (gnt (P.s k) a b) (P.hc k)
@[fun_prop] lemma ct : Continuous P.f := by unfold f; /-> ⊢ Continuous fun d => ∑ k ∈ range P.n, P.c k * gn (P.s k) d -/ fun_prop
lemma b (R) : Bd fun x => P.f (ds x R) := ⟨by fun_prop,P.f 0,fun x => by rw [abs_of_nonneg (P.p _)]; /-> ⊢ P.f (ds x R) ≤ P.f 0 -/ exact P.a (ds0 _ _)⟩
def V (R : Space) : BF := VV (P.b R)
lemma Vs (R f g) : P.V R f g=P.V R g f := _root_.Vs _ _ _
lemma Vp (R f) : 0 ≤ P.V R f f := (hV _ f f).pos fun x => mul_nonneg (P.p _) (mul_self_nonneg _)
end Pot
def rotf (k : Fin 3) (t : ℝ) (x : Space) : Space := x k•ee k+(cos t*x (k+1)-sin t*x (k+2))•ee (k+1)+(sin t*x (k+1)+cos t*x (k+2))•ee (k+2)
def rot (k : Fin 3) (t : ℝ) : Space ≃ₗᵢ[ℝ] Space := LinearIsometry.toLinearIsometryEquiv
  { toFun := rotf k t
    map_add' := fun x y => by simp only [rotf,PiLp.add_apply]; module
    map_smul' := fun c x => by simp only [rotf,PiLp.smul_apply,smul_eq_mul,RingHom.id_apply]; /-> ⊢ (c * x.ofLp k) • ee k + (cos t * (c * x.ofLp (k + 1)) - sin t * (c * x.ofLp (k + 2))) • ee (k + 1) + (sin t * (c * x.ofLp (k + 1)) + cos t * (c * x.ofLp (k + 2))) • ee (k + 2) = c • (x.ofLp k • ee k + (cos t * x.ofLp (k + 1) - sin t * x.ofLp (k + 2)) • ee (k + 1) + (sin t * x.ofLp (k + 1) + cos t * x.ofLp (k + 2)) • ee (k + 2)) -/ module
    norm_map' := fun x => by
      --> ⊢ ‖{ toFun := rotf k t, map_add' := ⋯, map_smul' := ⋯ } x‖ = ‖x‖
      rw [← sq_eq_sq₀ (norm_nonneg _) (norm_nonneg _),nsq,nsq]
      --> ⊢ (… x).ofLp 0 ^ 2 + ({ toFun := rotf k t, map_add' := ⋯, map_smul' := ⋯ } x).ofLp 1 ^ 2 + ({ toFun := rotf k t, map_add' := ⋯, map_smul' := ⋯ } x).ofLp 2 ^ 2 = x.ofLp 0 ^ 2 + x.ofLp 1 ^ 2 + x.ofLp 2 ^ 2
      have := sin_sq_add_cos_sq t
      --> this : sin t ^ 2 + cos t ^ 2 = 1
      fin_cases k <;> simp [rotf] <;> grind } rfl
lemma rota (k t x) : rot k t x=rotf k t x := rfl
lemma cellx (r : ℕ → ℝ) (x : ℝ) (n) (a : r 0 ≤ x) (b : x<r n) : ∃ i ∈ range n, r i ≤ x ∧ x ≤ r (i+1) := by
  induction n with
  --> b : x < r 0  ⊢ ∃ i ∈ range 0, r i ≤ x ∧ x ≤ r (i + 1)
  | zero => linarith
  | succ n h =>
    --> h : x < r n → ∃ i ∈ range n, r i ≤ x ∧ x ≤ r (i + 1);  b : x < r (n + 1)
    --> ⊢ ∃ i ∈ range (n + 1), r i ≤ x ∧ x ≤ r (i + 1)
    rcases lt_or_ge x (r n) with k|k
    --> k : x < r n
    · obtain ⟨i,a,b⟩ := h k; /-> i : ℕ;  a : i ∈ range n;  b : r i ≤ x ∧ x ≤ r (i + 1) -/ exact ⟨i,by simp at *; omega,b⟩
    --> k : r n ≤ x
    · exact ⟨n,by simp,k,b.le⟩
end
section
structure Ga where
  s : ℝ
  c : Space
  h : 0<s
def tn (s d : ℝ) := (3/s-2*d/s^2)*gn s d
def tn2 (s d : ℝ) := (15/s^2-20*d/s^3+4*d^2/s^4)*gn s d
lemma gnds {s} (h : 0<s) (d) : HasDerivAt (gn · d) (-tn s d/2) s := by
  have p : 0<π*s := by positivity
  have q := sqrt_pos.2 p
  --> q : 0 < √(π * s)
  refine ((((hasDerivAt_const s (-d)).fun_div (hasDerivAt_id' s) h.ne').exp).fun_div ((((hasDerivAt_id' s).const_mul π).sqrt p.ne').fun_pow 3) (by positivity)).congr_deriv ?_
  --> ⊢ (rexp (-d / s) * ((0 * s - -d * 1) / s ^ 2) * √(π * s) ^ 3 - rexp (-d / s) * (↑3 * √(π * s) ^ (3 - 1) * (π * 1 / (2 * √(π * s))))) / (√(π * s) ^ 3) ^ 2 = -tn s d / 2
  have e := sq_sqrt p.le
  --> e : √(π * s) ^ 2 = π * s
  simp only [tn,gn]; generalize √(π*s)=w at *
  --> w : ℝ;  q : 0 < w;  e : w ^ 2 = π * s
  --> ⊢ (… * w ^ 3 - rexp (-d / s) * (↑3 * w ^ (3 - 1) * (π * 1 / (2 * w)))) / (w ^ 3) ^ 2 = -((3 / s - 2 * d / s ^ 2) * (rexp (-d / s) / w ^ 3)) / 2
  rw [show π=w^2/s by rw [e]; field_simp]; norm_num; field_simp; /-> ⊢ d * 2 - s * 3 = -(s * 3 - d * 2) -/ ring
lemma tnds {s} (h : 0<s) (d) : HasDerivAt (tn · d) (-tn2 s d/2) s := by
  refine ((((hasDerivAt_const s 3).fun_div (hasDerivAt_id' s) h.ne').fun_sub ((hasDerivAt_const s (2*d)).fun_div (hasDerivAt_pow 2 s) (by positivity))).fun_mul (gnds h d)).congr_deriv ?_
  --> ⊢ ((0 * s - 3 * 1) / s ^ 2 - (0 * s ^ 2 - 2 * d * (↑2 * s ^ (2 - 1))) / (s ^ 2) ^ 2) * gn s d + (3 / s - 2 * d / s ^ 2) * (-tn s d / 2) = -tn2 s d / 2
  simp only [tn,tn2]; norm_num; field_simp; /-> ⊢ gn s d * (s * 2 * (-(3 * s) - -(2 ^ 2 * d)) + -(3 * s - 2 * d) ^ 2) = -(gn s d * (s * (s * 15 - d * 20) + d ^ 2 * 4)) -/ ring
namespace Ga
variable (g k : Ga)
def f : Fn := fun x => gn g.s (ds x g.c)
def t : Fn := fun x => tn g.s (ds x g.c)
def ov := gn (g.s+k.s) (ds g.c k.c)
def pr : Ga := ⟨g.s*k.s/(g.s+k.s),!₂[(k.s*g.c 0+g.s*k.c 0)/(g.s+k.s),(k.s*g.c 1+g.s*k.c 1)/(g.s+k.s),(k.s*g.c 2+g.s*k.c 2)/(g.s+k.s)],by have := g.h; have := k.h; /-> this✝ : 0 < g.s;  this : 0 < k.s  ⊢ 0 < g.s * k.s / (g.s + k.s) -/ positivity⟩
lemma mul (x) : g.f x*k.f x=g.ov k*(g.pr k).f x := by
  have := g.h; have := k.h
  --> this✝ : 0 < g.s;  this : 0 < k.s
  simp only [f,ov,gn,div_mul_div_comm,← exp_add,← mul_pow]
  --> ⊢ rexp (-ds x g.c / g.s + -ds x k.c / k.s) / (√(π * g.s) * √(π * k.s)) ^ 3 = rexp (-ds g.c k.c / (g.s + k.s) + -ds x (g.pr k).c / (g.pr k).s) / (√(π * (g.s + k.s)) * √(π * (g.pr k).s)) ^ 3
  rw [← sqrt_mul (by positivity),← sqrt_mul (by positivity)]
  --> ⊢ … / √(π * g.s * (π * k.s)) ^ 3 = … / √(π * (g.s + k.s) * (π * (g.pr k).s)) ^ 3
  congr 1
  --> ⊢ rexp (-ds x g.c / g.s + -ds x k.c / k.s) = rexp (-ds g.c k.c / (g.s + k.s) + -ds x (g.pr k).c / (g.pr k).s)
  · congr 1; simp [pr,ds]; field_simp; ring
  --> ⊢ √(π * g.s * (π * k.s)) ^ 3 = √(π * (g.s + k.s) * (π * (g.pr k).s)) ^ 3
  · congr 2; simp only [pr]; /-> ⊢ π * g.s * (π * k.s) = π * (g.s + k.s) * (π * (g.s * k.s / (g.s + k.s))) -/ field_simp
lemma one : HI volume g.f 1 := by
  have h := g.h
  --> h : 0 < g.s
  have : ∫ x, g.f x=1 := by
    simp only [f,gn,dsn]
    --> ⊢ ∫ (x : Space), rexp (-‖x - g.c‖ ^ 2 / g.s) / √(π * g.s) ^ 3 = 1
    rw [integral_div,integral_sub_right_eq_self (fun x : Space => exp (-‖x‖^2/g.s))]
    --> ⊢ (∫ (x : Space), rexp (-‖x‖ ^ 2 / g.s) ∂volume) / √(π * g.s) ^ 3 = 1
    simp only [show ∀ a : ℝ, -a/g.s= -g.s⁻¹*a by intro; /-> a✝ : ℝ  ⊢ -a✝ / g.s = -g.s⁻¹ * a✝ -/ ring]
    --> ⊢ (∫ (x : Space), rexp (-g.s⁻¹ * ‖x‖ ^ 2) ∂volume) / √(π * g.s) ^ 3 = 1
    rw [GaussianFourier.integral_rexp_neg_mul_sq_norm (inv_pos.2 h),div_eq_one_iff_eq (by positivity),rpow_div_two_eq_sqrt _ (by positivity)]; /-> ⊢ √(π / g.s⁻¹) ^ ↑(Module.finrank ℝ Space) = √(π * g.s) ^ 3 -/ simp
  exact ⟨integrable_of_integral_eq_one this,this⟩
lemma two : HI volume (fun x => g.f x*k.f x) (g.ov k) := ((g.pr k).one.mul _).cg (fun x => (mul g k x).symm) (mul_one _)
@[fun_prop] lemma cd {n} : ContDiff ℝ n g.f := by unfold f; /-> ⊢ ContDiff ℝ n fun x => gn g.s (ds x g.c) -/ fun_prop
@[fun_prop] lemma ct : Continuous g.f := by unfold f; /-> ⊢ Continuous fun x => gn g.s (ds x g.c) -/ fun_prop
lemma p (x) : 0 ≤ g.f x := gnp _ _
lemma l2 : Sq g.f := (memLp_two_iff_integrable_sq g.ct.aestronglyMeasurable).2 (by simpa only [sq] using (g.two g).1)
lemma bd : Bd g.f := ⟨g.ct,gn g.s 0,fun x => by rw [abs_of_nonneg (g.p _)]; /-> ⊢ g.f x ≤ gn g.s 0 -/ exact gna g.h (ds0 _ _)⟩
lemma sqd : Sq fun x => ds x g.c*g.f x := by
  have h := g.h
  --> h : 0 < g.s
  let k : Ga := ⟨2*g.s,g.c,by positivity⟩
  refine k.l2.of_le_mul (c:=2*g.s*√(π*(2*g.s))^3/√(π*g.s)^3) (Continuous.aestronglyMeasurable (by fun_prop)) (ae_of_all _ fun x => ?_)
  --> x : Space  ⊢ ‖ds x g.c * g.f x‖ ≤ 2 * g.s * √(π * (2 * g.s)) ^ 3 / √(π * g.s) ^ 3 * ‖k.f x‖
  rw [norm_of_nonneg (k.p x),norm_of_nonneg (mul_nonneg (ds0 _ _) (g.p x))]
  --> ⊢ ds x g.c * g.f x ≤ 2 * g.s * √(π * (2 * g.s)) ^ 3 / √(π * g.s) ^ 3 * k.f x
  simp only [f,gn,k]; generalize ds x g.c=d
  --> d : ℝ  ⊢ d * (rexp (-d / g.s) / √(π * g.s) ^ 3) ≤ … * (rexp (-d / (2 * g.s)) / √(π * (2 * g.s)) ^ 3)
  rw [show -d/(2*g.s)=d/(2*g.s)+ -d/g.s by ring,exp_add]
  --> ⊢ … ≤ … * (rexp (d / (2 * g.s)) * rexp (-d / g.s) / √(π * (2 * g.s)) ^ 3)
  have : d ≤ exp (d/(2*g.s))*(2*g.s) := (div_le_iff₀ (by positivity)).1 (by linarith [add_one_le_exp (d/(2*g.s))])
  refine (mul_le_mul_of_nonneg_right this (by positivity)).trans_eq ?_
  --> ⊢ rexp (d / (2 * g.s)) * (2 * g.s) * (rexp (-d / g.s) / √(π * g.s) ^ 3) = …
  field_simp
lemma sqp (w : Fn) (c : Continuous w) (a : ℝ) (h : ∀ x, |w x| ≤ a+ds x g.c) : Sq fun x => w x*g.f x :=
  ((g.l2.const_mul a).add g.sqd).mono' (Continuous.aestronglyMeasurable (by fun_prop)) (ae_of_all _ fun x => by
    --> ⊢ ‖w x * g.f x‖ ≤ ((fun x => a * g.f x) + fun x => ds x g.c * g.f x) x
    simp [abs_of_nonneg (g.p x)]; /-> ⊢ |w x| * g.f x ≤ a * g.f x + ds x g.c * g.f x -/ nlinarith [g.p x,h x])
lemma sq1 (j) : Sq fun x => (x j-g.c j)*g.f x := g.sqp _ (by fun_prop) 1 fun x => by
  --> ⊢ |x.ofLp j - g.c.ofLp j| ≤ 1 + ds x g.c
  have := dsk x g.c j; rw [abs_le]; /-> this : (x.ofLp j - g.c.ofLp j) ^ 2 ≤ ds x g.c  ⊢ -(1 + ds x g.c) ≤ x.ofLp j - g.c.ofLp j ∧ x.ofLp j - g.c.ofLp j ≤ 1 + ds x g.c -/ constructor <;> nlinarith [sq_nonneg (x j-g.c j+1),sq_nonneg (x j-g.c j-1)]
lemma sqt : Sq g.t := ((g.l2.const_mul (3/g.s)).sub (g.sqd.const_mul (2/g.s^2))).ae_eq (ae_of_all _ fun x => by simp [t,tn,f]; /-> ⊢ 3 / g.s * gn g.s (ds x g.c) - 2 / g.s ^ 2 * (ds x g.c * gn g.s (ds x g.c)) = (3 / g.s - 2 * ds x g.c / g.s ^ 2) * gn g.s (ds x g.c) -/ ring)
lemma pdf (j) : pd j g.f = fun x => -2/g.s*((x j-g.c j)*g.f x) := by
  ext x; unfold f; rw [pd_comp (cds _) (gnd _ _),pd_ds]; /-> x : Space  ⊢ -gn g.s (ds x g.c) / g.s * (2 * (x.ofLp j - g.c.ofLp j)) = -2 / g.s * ((x.ofLp j - g.c.ofLp j) * gn g.s (ds x g.c)) -/ ring
def H : HS := ⟨g.f,g.cd,g.l2,fun j => by rw [pdf]; /-> ⊢ Sq fun x => -2 / g.s * ((x.ofLp j - g.c.ofLp j) * g.f x) -/ exact (g.sq1 j).const_mul _⟩
@[simp] lemma Hv : g.H.1=g.f := rfl
lemma Tt (u : HS) : HI volume (fun x => g.t x*u.1 x) (TT g.H u) := by
  have e j x : pd j (fun x => (x j-g.c j)*g.f x) x=g.f x+(-2/g.s)*((x j-g.c j)^2*g.f x) := by
    rw [pd_mul (by fun_prop) g.cd,pd_cs,pdf]; /-> ⊢ 1 * g.f x + (x.ofLp j - g.c.ofLp j) * (fun x => -2 / g.s * ((x.ofLp j - g.c.ofLp j) * g.f x)) x = … -/ ring
  have I j := ibp (f:=fun x => (x j-g.c j)*g.f x) (by fun_prop) (h1 u) j (by
    --> j : Fin 3  ⊢ Integrable (fun x => pd j (fun x => (x.ofLp j - g.c.ofLp j) * g.f x) x * ↑u x) volume
    simp only [e]; exact imul (g.l2.add ((g.sqp (fun x => (x j-g.c j)^2) (by fun_prop) 0 fun x => by simpa using dsk x g.c j).const_mul _)) (h2 u)) (imul (g.sq1 j) (h3 u j)) (imul (g.sq1 j) (h2 u))
  --> I : ∀ (j : Fin 3), HI volume (fun x => pd j (fun x => (x.ofLp j - g.c.ofLp j) * g.f x) x * ↑u x + (x.ofLp j - g.c.ofLp j) * g.f x * pd j (↑u) x) 0
  refine ((hT g.H u).add ((((I 0).add (I 1)).add (I 2)).mul (1/g.s))).cg (fun x => ?_) (by simp)
  --> x : Space
  --> ⊢ (∑ k, pd k (↑g.H) x * pd k (↑u) x) / 2 + 1 / g.s * (pd 0 (fun x => (x.ofLp 0 - g.c.ofLp 0) * g.f x) x * ↑u x + (x.ofLp 0 - g.c.ofLp 0) * g.f x * pd 0 (↑u) x + (pd 1 (fun x => (x.ofLp 1 - g.c.ofLp 1) * g.f x) x * ↑u x + (x.ofLp 1 - g.c.ofLp 1) * g.f x * pd 1 (↑u) x) + (pd 2 (fun x => (x.ofLp 2 - g.c.ofLp 2) * g.f x) x * ↑u x + (x.ofLp 2 - g.c.ofLp 2) * g.f x * pd 2 (↑u) x)) = g.t x * ↑u x
  simp only [e,Hv,pdf,Fin.sum_univ_three]; simp only [t,tn,f,ds]; ring
lemma heat {u : Fn} (hu : Sq u) : HasDerivAt (fun s => ∫ x, gn s (ds x g.c)*u x) (-(∫ x, g.t x*u x)/2) g.s := by
  have h := g.h
  --> h : 0 < g.s
  obtain ⟨a,a0,a1,a2⟩ : ∃ a, 0<a ∧ a<g.s ∧ g.s<2*a := ⟨g.s*0.7,by linarith,by linarith,by linarith⟩
  let k : Ga := ⟨2*a,g.c,by positivity⟩
  refine (hasDerivAt_integral_of_dominated_loc_of_deriv_le (μ:=volume) (F:=fun s x => gn s (ds x g.c)*u x) (F':=fun s x => -tn s (ds x g.c)/2*u x) (Ioo_mem_nhds a1 a2)
    (.of_forall fun s => (Continuous.aestronglyMeasurable (by fun_prop)).mul hu.1) (imul g.l2 hu) ((Continuous.aestronglyMeasurable (by unfold tn; fun_prop)).mul hu.1)
    (ae_of_all _ fun x s hs => ?_) ((imul ((k.l2.const_mul (3/a)).add (k.sqd.const_mul (2/a^2))) hu.norm).const_mul (√(π*(2*a))^3/√(π*a)^3/2))
    (ae_of_all _ fun x s hs => (gnds (a0.trans hs.1) _).mul_const _)).2.congr_deriv ?_
  --> x : Space;  s : ℝ;  hs : s ∈ Set.Ioo a (2 * a)
  --> ⊢ ‖-tn s (ds x g.c) / 2 * u x‖ ≤ √(π * (2 * a)) ^ 3 / √(π * a) ^ 3 / 2 * (((fun x => 3 / a * k.f x) + fun x => 2 / a ^ 2 * (ds x k.c * k.f x)) x * ‖u x‖)
  · obtain ⟨s1,s2⟩ := hs
    --> s1 : a < s;  s2 : s < 2 * a
    have s0 := a0.trans s1
    --> s0 : 0 < s
    have d0 := ds0 x g.c
    --> d0 : 0 ≤ ds x g.c
    simp only [Pi.add_apply,f,k]; generalize ds x g.c=d at *
    --> d : ℝ;  d0 : 0 ≤ d
    --> ⊢ ‖-tn s d / 2 * u x‖ ≤ … * ((3 / a * gn (2 * a) d + 2 / a ^ 2 * (d * gn (2 * a) d)) * ‖u x‖)
    calc _ = |3/s-2*d/s^2| *gn s d/2*‖u x‖ := by simp [tn,abs_of_nonneg (gnp _ _)]
      _ ≤ (3/a+2*d/a^2)*(exp (-(d/(2*a)))/√(π*a)^3)/2*‖u x‖ := by
        rw [gn,neg_div]; gcongr
        --> ⊢ |3 / s - 2 * d / s ^ 2| ≤ 3 / a + 2 * d / a ^ 2
        refine (abs_sub _ _).trans ?_
        --> ⊢ |3 / s| + |2 * d / s ^ 2| ≤ 3 / a + 2 * d / a ^ 2
        rw [abs_of_nonneg (by positivity),abs_of_nonneg (by positivity)]; /-> ⊢ 3 / s + 2 * d / s ^ 2 ≤ 3 / a + 2 * d / a ^ 2 -/ gcongr
      _ = _ := by rw [gn]; /-> ⊢ … = … * ((3 / a * (rexp (-d / (2 * a)) / √(π * (2 * a)) ^ 3) + 2 / a ^ 2 * (d * (rexp (-d / (2 * a)) / √(π * (2 * a)) ^ 3))) * ‖u x‖) -/ field_simp
  --> ⊢ ∫ (a : Space), -tn g.s (ds a g.c) / 2 * u a = (-∫ (x : Space), g.t x * u x) / 2
  · rw [← integral_neg,← integral_div]; unfold t; /-> ⊢ ∫ (a : Space), -tn g.s (ds a g.c) / 2 * u a = ∫ (a : Space), -(tn g.s (ds a g.c) * u a) / 2 -/ cring
lemma heat' {u : Fn} (hu : Sq u) {F : ℝ → ℝ} {d b} (e : ∀ s (h : 0<s), ∫ x, f ⟨s,g.c,h⟩ x*u x=F (s+b)) (D : HasDerivAt F (-d/2) (g.s+b)) : ∫ x, g.t x*u x=d := by
  have := (g.heat hu).unique ((D.comp_add_const g.s b).congr_of_eventuallyEq ((lt_mem_nhds g.h).mono e))
  --> this : (-∫ (x : Space), g.t x * u x) / 2 = -d / 2
  linarith
lemma tf : ∫ x, g.t x*k.f x=tn (g.s+k.s) (ds g.c k.c) := g.heat' k.l2 (fun s h => (two _ k).2) (gnds (add_pos g.h k.h) (ds g.c k.c))
lemma T : TT g.H k.H=tn (g.s+k.s) (ds g.c k.c) := (g.Tt k.H).2.symm.trans (tf g k)
lemma tt : HI volume (fun x => g.t x*k.t x) (tn2 (g.s+k.s) (ds g.c k.c)) := ⟨imul g.sqt k.sqt,
  g.heat' k.sqt (fun s h => by simp only [mul_comm _ (k.t _)]; rw [tf,add_comm,dsc]) (tnds (add_pos g.h k.h) (ds g.c k.c))⟩
end Ga
def Pot.G (P : Pot) (R : Space) (k : ℕ) : Ga := ⟨P.s k,R,P.hs k⟩
lemma Pot.Vg (P : Pot) (R) (g k : Ga) : P.V R g.H k.H=g.ov k*∑ l ∈ range P.n, P.c l*(g.pr k).ov (P.G R l) :=
  (hV _ _ _).eq ((HI.sum _ fun l _ => ((g.pr k).two (P.G R l)).mul (P.c l)).mul _) fun x => by
    --> ⊢ P.f (ds x R) * (↑g.H x * ↑k.H x) = g.ov k * ∑ i ∈ range P.n, P.c i * ((g.pr k).f x * (P.G R i).f x)
    simp only [Ga.Hv,g.mul k,Pot.f,sum_mul,mul_sum]; simp only [Ga.f,Pot.G]; /-> ⊢ ∑ i ∈ range P.n, P.c i * gn (P.s i) (ds x R) * (g.ov k * gn (g.pr k).s (ds x (g.pr k).c)) = ∑ i ∈ range P.n, g.ov k * (P.c i * (gn (g.pr k).s (ds x (g.pr k).c) * gn (P.s i) (ds x R))) -/ cring
lemma Pot.Vl (P : Pot) (R) (g : Ga) (u : HS) : P.V R g.H u=∑ l ∈ range P.n, P.c l*g.ov (P.G R l)*∫ x, (g.pr (P.G R l)).f x*u.1 x :=
  (hV _ _ _).eq (HI.sum _ fun l _ => (hi (imul (Ga.l2 _) (h2 u))).mul _) fun x => by
    --> ⊢ P.f (ds x R) * (↑g.H x * ↑u x) = ∑ i ∈ range P.n, P.c i * g.ov (P.G R i) * ((g.pr (P.G R i)).f x * ↑u x)
    simp only [Ga.Hv,Pot.f,sum_mul]; refine sum_congr rfl fun l _ => ?_
    --> l : ℕ;  x✝ : l ∈ range P.n
    --> ⊢ P.c l * gn (P.s l) (ds x R) * (g.f x * ↑u x) = P.c l * g.ov (P.G R l) * ((g.pr (P.G R l)).f x * ↑u x)
    change _*(P.G R l).f x*_=_
    --> ⊢ P.c l * (P.G R l).f x * (g.f x * ↑u x) = P.c l * g.ov (P.G R l) * ((g.pr (P.G R l)).f x * ↑u x)
    linear_combination P.c l*u.1 x*g.mul (P.G R l) x
/-- smeared Coulomb kernel -/
def W (s d : ℝ) := 2/√π*∫ t in (0:ℝ)..(√s)⁻¹, exp (-d*t^2)
lemma Wd {s} (h : 0<s) (d) : HasDerivAt (W · d) (-π*gn s d) s := by
  have q := sqrt_pos.2 h
  --> q : 0 < √s
  refine ((((by fun_prop : Continuous fun t : ℝ => exp (-d*t^2)).integral_hasStrictDerivAt 0 _).hasDerivAt.comp s ((hasDerivAt_sqrt h.ne').fun_inv q.ne')).const_mul (2/√π)).congr_deriv ?_
  --> ⊢ 2 / √π * (rexp (-d * (√s)⁻¹ ^ 2) * (-(1 / (2 * √s)) / √s ^ 2)) = -π * gn s d
  rw [gn,sqrt_mul pi_pos.le,show -d*(√s)⁻¹^2= -d/s by rw [inv_pow,sq_sqrt h.le]; /-> ⊢ -d * s⁻¹ = -d / s -/ ring]
  --> ⊢ 2 / √π * (rexp (-d / s) * (-(1 / (2 * √s)) / √s ^ 2)) = -π * (rexp (-d / s) / (√π * √s) ^ 3)
  field_simp; /-> ⊢ -√π ^ 2 = -π -/ simp [sq_sqrt pi_pos.le]
lemma Wt (d) : Tendsto (W · d) atTop (𝓝 0) := by
  have := ((((by fun_prop : Continuous fun t : ℝ => exp (-d*t^2)).integral_hasStrictDerivAt 0 0).hasDerivAt.continuousAt.tendsto).comp (tendsto_inv_atTop_zero.comp tendsto_sqrt_atTop)).const_mul (2/√π)
  --> this : Tendsto (fun x => 2 / √π * ((fun u => ∫ (x : ℝ) in 0..u, rexp (-d * x ^ 2)) ∘ (fun r => r⁻¹) ∘ fun x => √x) x) atTop (𝓝 (2 / √π * ∫ (x : ℝ) in 0..0, rexp (-d * x ^ 2)))
  simpa [W] using this
lemma Wp (s d) : 0 ≤ W s d := mul_nonneg (by positivity) (intervalIntegral.integral_nonneg (by positivity) fun _ _ => by positivity)
lemma Wa {s s' d d' : ℝ} (h : 0<s) (a : s ≤ s') (b : d≤d') : W s' d' ≤ W s d := by
  refine mul_le_mul_of_nonneg_left ?_ (by positivity)
  --> ⊢ ∫ (t : ℝ) in 0..(√s')⁻¹, rexp (-d' * t ^ 2) ≤ ∫ (t : ℝ) in 0..(√s)⁻¹, rexp (-d * t ^ 2)
  refine (intervalIntegral.integral_mono (g:=fun t => exp (-d*t^2)) (by positivity) (Continuous.intervalIntegrable (by fun_prop) _ _) (Continuous.intervalIntegrable (by fun_prop) _ _) fun t => by dsimp only; gcongr).trans ?_
  --> ⊢ ∫ (u : ℝ) in 0..(√s')⁻¹, rexp (-d * u ^ 2) ≤ ∫ (t : ℝ) in 0..(√s)⁻¹, rexp (-d * t ^ 2)
  exact intervalIntegral.integral_mono_interval le_rfl (by positivity) (by gcongr) (ae_of_all _ fun _ => (exp_pos _).le) (Continuous.intervalIntegrable (by fun_prop) _ _)
lemma Wz {d} (h : 0<d) : Tendsto (W · d) (𝓝[>] 0) (𝓝 (√d)⁻¹) := by
  have t : Tendsto (fun s : ℝ => (√s)⁻¹) (𝓝[>] 0) atTop := by simpa [Function.comp_def] using tendsto_sqrt_atTop.comp tendsto_inv_nhdsGT_zero
  have := (intervalIntegral_tendsto_integral_Ioi 0 (integrable_exp_neg_mul_sq h).integrableOn t).const_mul (2/√π)
  --> this : Tendsto (fun x => 2 / √π * ∫ (x : ℝ) in 0..(√x)⁻¹, rexp (-d * x ^ 2)) (𝓝[>] 0) (𝓝 (2 / √π * ∫ (x : ℝ) in Set.Ioi 0, rexp (-d * x ^ 2) ∂volume))
  rwa [integral_gaussian_Ioi,sqrt_div pi_pos.le,show 2/√π*(√π/√d/2)=(√d)⁻¹ by field_simp] at this
lemma Wle {s d} (a : 0<s) (h : 0<d) : W s d ≤ (√d)⁻¹ := ge_of_tendsto (Wz h) (by filter_upwards [Ioo_mem_nhdsGT a] with t k using Wa k.1 k.2.le le_rfl)
abbrev mP : Measure ℝ := volume.restrict (Set.Ioi 0)
lemma WI {s} (h : 0<s) (d) : HI mP (fun t => π*gn (s+t) d) (W s d) := by
  have D : ∀ t ∈ Set.Ici (0:ℝ), HasDerivAt (fun t => -W (s+t) d) (π*gn (s+t) d) t := fun t k =>
    ((Wd (add_pos_of_pos_of_nonneg h k) d).comp_const_add s t).fun_neg.congr_deriv (by ring)
  have p : ∀ t ∈ Set.Ioi (0:ℝ), 0 ≤ π*gn (s+t) d := fun _ _ => mul_nonneg pi_pos.le (gnp _ _)
  have T := ((Wt d).comp (tendsto_atTop_add_const_left _ s tendsto_id)).neg
  --> T : Tendsto (fun x => -((fun x => W x d) ∘ fun x => s + id x) x) atTop (𝓝 (-0))
  exact ⟨integrableOn_Ioi_deriv_of_nonneg' D p T,by simpa using integral_Ioi_of_hasDerivAt_of_nonneg' D p T⟩
lemma aeP : ∀ᵐ t ∂mP, 0<t := ae_restrict_mem measurableSet_Ioi
lemma Ga.sW (g : Ga) {s} (h : 0<s) (R) : HI volume (fun x => g.f x*W s (ds x R)) (W (g.s+s) (ds g.c R)) := by
  let F (p : ℝ×Space) := g.f p.2*(π*gn (s+p.1) (ds p.2 R))
  have a : ∀ᵐ t ∂mP, HI volume (fun x => F (t,x)) (π*gn (g.s+s+t) (ds g.c R)) := aeP.mono fun t k =>
    ((g.two ⟨s+t,R,by positivity⟩).mul π).cg (fun x => by simp only [F,Ga.f]; ring) (by simp [Ga.ov,add_assoc])
  have b := WI (add_pos g.h h) (ds g.c R)
  --> b : HI mP (fun t => π * gn (g.s + s + t) (ds g.c R)) (W (g.s + s) (ds g.c R))
  have n p : ‖F p‖=F p := abs_of_nonneg (mul_nonneg (g.p _) (mul_nonneg pi_pos.le (gnp _ _)))
  have i : Integrable F (mP.prod volume) := (integrable_prod_iff (Measurable.aestronglyMeasurable (by simp only [F,Ga.f,gn,ds]; fun_prop))).2
    ⟨a.mono fun _ k => k.1,by simp only [n]; /-> ⊢ Integrable (fun x => ∫ (y : Space), F (x, y)) mP -/ exact b.1.congr (a.mono fun _ k => k.2.symm)⟩
  refine (hi i.integral_prod_right).cg (fun x => ((WI h (ds x R)).mul (g.f x)).2) ?_
  --> ⊢ ∫ (x : Space), ∫ (x_1 : ℝ), F (x_1, x) ∂mP = W (g.s + s) (ds g.c R)
  rw [← integral_prod_symm _ i,integral_prod _ i,← b.2]; /-> ⊢ ∫ (x : ℝ), ∫ (y : Space), F (x, y) ∂mP = ∫ (x : ℝ), π * gn (g.s + s + x) (ds g.c R) ∂mP -/ exact integral_congr_ae (a.mono fun _ k => k.2)
lemma sqds (x R) : √(ds x R)=‖x-R‖ := by rw [dsn]; /-> ⊢ √(‖x - R‖ ^ 2) = ‖x - R‖ -/ simp
lemma Ga.cW (g : Ga) (R) : HI volume (fun x => g.f x*‖x-R‖⁻¹) (W g.s (ds g.c R)) := by
  let s (n : ℕ) : ℝ := 1/(n+1)
  have s0 n : 0<s n := by positivity
  have st : Tendsto s atTop (𝓝 0) := tendsto_one_div_add_atTop_nhds_zero_nat
  have h n := g.sW (s0 n) R
  --> h : ∀ (n : ℕ), HI volume (fun x => g.f x * W (s n) (ds x R)) (W (g.s + s n) (ds g.c R))
  have t : ∀ᵐ x, Tendsto (fun n => g.f x*W (s n) (ds x R)) atTop (𝓝 (g.f x*‖x-R‖⁻¹)) := (aen R).mono fun x k => by
    --> x : Space;  k : x ≠ R  ⊢ Tendsto (fun n => g.f x * W (s n) (ds x R)) atTop (𝓝 (g.f x * ‖x - R‖⁻¹))
    rw [← sqds]; /-> ⊢ Tendsto (fun n => g.f x * W (s n) (ds x R)) atTop (𝓝 (g.f x * (√(ds x R))⁻¹)) -/ exact ((Wz (dsp k)).comp (tendsto_nhdsWithin_iff.2 ⟨st,.of_forall s0⟩)).const_mul _
  have i : Integrable (fun x => g.f x*‖x-R‖⁻¹) := by
    refine fatou t (fun n => (h n).1.1) (ne_top_of_le_ne_top (ENNReal.ofReal_ne_top (r:=W g.s (ds g.c R))) (liminf_le_of_frequently_le' (.of_forall fun n => ?_)))
    --> n : ℕ  ⊢ ∫⁻ (x : Space), ‖g.f x * W (s n) (ds x R)‖ₑ ≤ ENNReal.ofReal (W g.s (ds g.c R))
    rw [← ofReal_integral_norm_eq_lintegral_enorm (h n).1]
    --> ⊢ ENNReal.ofReal (∫ (x : Space), ‖g.f x * W (s n) (ds x R)‖) ≤ ENNReal.ofReal (W g.s (ds g.c R))
    simp only [norm_of_nonneg (mul_nonneg (g.p _) (Wp _ _)),(h n).2]
    --> ⊢ ENNReal.ofReal (W (g.s + s n) (ds g.c R)) ≤ ENNReal.ofReal (W g.s (ds g.c R))
    exact ENNReal.ofReal_le_ofReal (Wa g.h (by linarith [s0 n]) le_rfl)
  refine ⟨i,tendsto_nhds_unique (integral_tendsto_of_tendsto_of_monotone (fun n => (h n).1) i (ae_of_all _ fun x a b k => mul_le_mul_of_nonneg_left (Wa (s0 _) (by simp only [s]; gcongr) le_rfl) (g.p _)) t) ?_⟩
  --> ⊢ Tendsto (fun n => ∫ (x : Space), g.f x * W (s n) (ds x R)) atTop (𝓝 (W g.s (ds g.c R)))
  simp only [(h _).2]
  --> ⊢ Tendsto (fun n => W (g.s + s n) (ds g.c R)) atTop (𝓝 (W g.s (ds g.c R)))
  exact (Wd g.h (ds g.c R)).continuousAt.tendsto.comp (by simpa using st.const_add g.s)
def Ga.D (g k : Ga) := W (g.s+k.s) (ds g.c k.c)
lemma Ga.Ds (g k : Ga) : g.D k=k.D g := by rw [D,D,add_comm,dsc]
def Ga.ev (g : Ga) (t : ℝ) : Ga := ⟨g.s+|t|,g.c,by have := g.h; positivity⟩
lemma Bsum (B : BF) {ι κ : Type} (s : Finset ι) (t : Finset κ) (a : ι → ℝ) (b : κ → ℝ) (u : ι → HS) (v : κ → HS) :
    B (∑ i ∈ s, a i•u i) (∑ j ∈ t, b j•v j)=∑ i ∈ s, ∑ j ∈ t, a i*b j*B (u i) (v j) := by
  rw [sum_comm]; simp [mul_sum]; /-> ⊢ ∑ x ∈ t, ∑ i ∈ s, b x * (a i * (B (u i)) (v x)) = ∑ y ∈ t, ∑ x ∈ s, a x * b y * (B (u x)) (v y) -/ cring
def HT := HS
lemma embT : ∃ (E : Type) (_ : NormedAddCommGroup E) (_ : InnerProductSpace ℝ E) (_ : CompleteSpace E) (e : HS → E), ∀ f g, inner ℝ (e f) (e g)=2*TT f g := by
  refine ⟨PiLp 2 (fun _ : Fin 3 => Lp ℝ 2 (volume : Measure Space)),inferInstance,inferInstance,inferInstance,fun f => WithLp.toLp 2 fun k => (h3 f k).toLp,fun f g => ?_⟩
  --> f g : ↥HS
  --> ⊢ inner ℝ ((fun f => WithLp.toLp 2 fun k => MemLp.toLp (pd k ↑f) ⋯) f) ((fun f => WithLp.toLp 2 fun k => MemLp.toLp (pd k ↑f) ⋯) g) = 2 * (TT f) g
  rw [PiLp.inner_apply,((hT f g).mul 2).eq (HI.sum Finset.univ fun k _ => hi (imul (h3 f k) (h3 g k))) (by intro; /-> x✝ : Space  ⊢ 2 * ((∑ k, pd k (↑f) x✝ * pd k (↑g) x✝) / 2) = ∑ i, pd i (↑f) x✝ * pd i (↑g) x✝ -/ ring)]
  --> ⊢ ∑ i, inner ℝ (….ofLp i) (….ofLp i) = ∑ i, ∫ (x : Space), pd i (↑f) x * pd i (↑g) x
  refine sum_congr rfl fun k _ => integral_congr_ae ?_
  --> k : Fin 3;  x✝ : k ∈ Finset.univ
  --> ⊢ (fun a => inner ℝ (↑↑(… k) a) (↑↑(… k) a)) =ᵐ[volume] fun x => pd k (↑f) x * pd k (↑g) x
  filter_upwards [(h3 f k).coeFn_toLp,(h3 g k).coeFn_toLp] with x a b
  --> x : Space;  a : ↑↑(MemLp.toLp (pd k ↑f) ⋯) x = pd k (↑f) x
  --> b : ↑↑(MemLp.toLp (pd k ↑g) ⋯) x = pd k (↑g) x
  --> ⊢ inner ℝ (↑↑(MemLp.toLp (pd k ↑f) ⋯) x) (↑↑(MemLp.toLp (pd k ↑g) ⋯) x) = pd k (↑f) x * pd k (↑g) x
  simp [a,b,mul_comm]
lemma gnz (d) : Tendsto (gn · d) atTop (𝓝 0) :=
  ((tendsto_const_nhds.div_atTop tendsto_id).rexp).div_atTop ((tendsto_pow_atTop (by simp)).comp (tendsto_sqrt_atTop.comp (tendsto_id.const_mul_atTop pi_pos)))
lemma Ga.evz (g : Ga) (u : HS) : Tendsto (fun t => ∫ x, (g.ev t).f x*u.1 x) atTop (𝓝 0) := by
  have z : Tendsto (fun t => (g.ev t).ov (g.ev t)) atTop (𝓝 0) := by
    have := tendsto_atTop_add_const_left _ g.s (tendsto_abs_atTop_atTop (G:=ℝ))
    --> this : Tendsto (fun x => g.s + |x|) atTop atTop
    exact (gnz (ds g.c g.c)).comp (this.atTop_add_atTop this)
  refine squeeze_zero_norm (fun t => abs_le_sqrt ?_) (by simpa using (z.mul_const (∫ x, u.1 x*u.1 x)).sqrt)
  --> t : ℝ  ⊢ (∫ (x : Space), (g.ev t).f x * ↑u x) ^ 2 ≤ (g.ev t).ov (g.ev t) * ∫ (x : Space), ↑u x * ↑u x
  have := discrim_le_zero (a:=(g.ev t).ov (g.ev t)) (b:=2*∫ x, (g.ev t).f x*u.1 x) (c:=∫ x, u.1 x*u.1 x) fun c => by
    --> c : ℝ
    --> ⊢ 0 ≤ (g.ev t).ov (g.ev t) * (c * c) + (2 * ∫ (x : Space), (g.ev t).f x * ↑u x) * c + ∫ (x : Space), ↑u x * ↑u x
    have := (((((g.ev t).two (g.ev t)).mul (c*c)).add ((hi (imul (g.ev t).l2 (h2 u))).mul (2*c))).add (hi (imul (h2 u) (h2 u)))).pos fun x => by linarith [sq_nonneg (c*(g.ev t).f x+u.1 x)]
    --> this : 0 ≤ (c * c * (g.ev t).ov (g.ev t) + 2 * c * ∫ (x : Space), (g.ev t).f x * ↑u x) + ∫ (x : Space), ↑u x * ↑u x
    linarith
  --> this : discrim ((g.ev t).ov (g.ev t)) (2 * ∫ (x : Space), (g.ev t).f x * ↑u x) (∫ (x : Space), ↑u x * ↑u x) ≤ 0
  unfold discrim at this; /-> this : (2 * ∫ (x : Space), (g.ev t).f x * ↑u x) ^ 2 - 4 * (g.ev t).ov (g.ev t) * ∫ (x : Space), ↑u x * ↑u x ≤ 0 -/ linarith
lemma dual {ι : Type} (s : Finset ι) (q : ι → ℝ) (g : ι → Ga) (u : HS) :
    2*∑ i ∈ s, q i*∫ x, (g i).f x*u.1 x ≤ TT u u+(∑ i ∈ s, ∑ j ∈ s, q i*q j*(g i).D (g j))/(2*π) := by
  obtain ⟨E,_,_,_,e,he⟩ := embT
  --> E : Type;  w✝² : NormedAddCommGroup E;  w✝¹ : InnerProductSpace ℝ E;  w✝ : CompleteSpace E
  --> e : ↥HS → E;  he : ∀ (f g : ↥HS), inner ℝ (e f) (e g) = 2 * (TT f) g
  have c (g : Ga) : Continuous fun t => e (g.ev t).H := by
    have h := g.h
    --> h : 0 < g.s
    refine continuous_iff_continuousAt.2 fun t => tendsto_iff_norm_sub_tendsto_zero.2 ?_
    --> t : ℝ  ⊢ Tendsto (fun e_1 => ‖e (g.ev e_1).H - (fun t => e (g.ev t).H) t‖) (𝓝 t) (𝓝 0)
    have : Continuous fun s => ‖e (g.ev s).H-e (g.ev t).H‖ := by
      simp only [norm_eq_sqrt_real_inner,inner_sub_left,inner_sub_right,he,Ga.T]
      --> ⊢ Continuous fun s => √(2 * tn ((g.ev s).s + (g.ev s).s) (ds (g.ev s).c (g.ev s).c) - 2 * tn ((g.ev t).s + (g.ev s).s) (ds (g.ev t).c (g.ev s).c) - (2 * tn ((g.ev s).s + (g.ev t).s) (ds (g.ev s).c (g.ev t).c) - 2 * tn ((g.ev t).s + (g.ev t).s) (ds (g.ev t).c (g.ev t).c)))
      simp only [Ga.ev,tn,gn]; fun_prop (disch := intro; positivity)
    exact this.tendsto' t 0 (by simp)
  let v (g : Ga) (M : ℝ) := ∫ t in (0:ℝ)..M, e (g.ev t).H
  have ftc (g : Ga) (M : ℝ) (m : 0≤M) (w : E) (F : ℝ → ℝ) (h : ∀ t, 0≤t → HasDerivAt F (inner ℝ (e (g.ev t).H) w) t) : inner ℝ (v g M) w=F M-F 0 := by
    rw [real_inner_comm]
    --> ⊢ inner ℝ w (v g M) = F M - F 0
    refine ((innerSL ℝ w).intervalIntegral_comp_comm ((c g).intervalIntegrable _ _)).symm.trans ?_
    --> ⊢ ∫ (x : ℝ) in 0..M, ((innerSL ℝ) w) (e (g.ev x).H) = F M - F 0
    refine intervalIntegral.integral_eq_sub_of_hasDerivAt (fun t k => ?_) (((innerSL ℝ w).continuous.comp (c g)).intervalIntegrable _ _)
    --> t : ℝ;  k : t ∈ Set.uIcc 0 M  ⊢ HasDerivAt F (((innerSL ℝ) w) (e (g.ev t).H)) t
    exact (h t (Set.uIcc_of_le m ▸ k).1).congr_deriv (real_inner_comm _ _)
  have a (g : Ga) (M : ℝ) (m : 0≤M) (u : HS) : inner ℝ (v g M) (e u)=4*(∫ x, g.f x*u.1 x)-4*∫ x, (g.ev M).f x*u.1 x := by
    rw [ftc g M m _ (fun t => -4*∫ x, gn (g.s+t) (ds x g.c)*u.1 x)]
    --> ⊢ (-4 * ∫ (x : Space), gn (g.s + M) (ds x g.c) * ↑u x) - -4 * ∫ (x : Space), gn (g.s + 0) (ds x g.c) * ↑u x = …
    · simp [Ga.f,Ga.ev,abs_of_nonneg m]; /-> ⊢ -(4 * …) + 4 * ∫ (x : Space), gn g.s (ds x g.c) * ↑u x = (4 * ∫ (x : Space), gn g.s (ds x g.c) * ↑u x) - 4 * ∫ (x : Space), gn (g.s + M) (ds x g.c) * ↑u x -/ ring
    --> ⊢ ∀ (t : ℝ), 0 ≤ t → HasDerivAt (fun t => -4 * ∫ (x : Space), gn (g.s + t) (ds x g.c) * ↑u x) (inner ℝ (e (g.ev t).H) (e u)) t
    intro t k
    --> t : ℝ;  k : 0 ≤ t
    have := (g.ev t).heat (h2 u)
    --> this : HasDerivAt (fun s => ∫ (x : Space), gn s (ds x (g.ev t).c) * ↑u x) ((-∫ (x : Space), (g.ev t).t x * ↑u x) / 2) (g.ev t).s
    rw [(Ga.Tt _ u).2,show (g.ev t).s=g.s+t by simp [Ga.ev,k]] at this
    --> this : HasDerivAt (fun s => ∫ (x : Space), gn s (ds x (g.ev t).c) * ↑u x) (-(TT (g.ev t).H) u / 2) (g.s + t)
    exact ((this.comp_const_add g.s t).const_mul (-4)).congr_deriv (by rw [he]; /-> ⊢ -4 * (-(TT (g.ev t).H) u / 2) = 2 * (TT (g.ev t).H) u -/ ring)
  have A (g : Ga) : Tendsto (fun M => inner ℝ (v g M) (e u)) atTop (𝓝 (4*(∫ x, g.f x*u.1 x)-4*0)) :=
    (((g.evz u).const_mul 4).const_sub _).congr' ((eventually_ge_atTop 0).mono fun M m => (a g M m u).symm)
  have B (g k : Ga) : Tendsto (fun M => inner ℝ (v g M) (v k M)) atTop (𝓝 (4/π*(0-0)-4/π*(0-g.D k))) := by
    have := g.h; have := k.h
    --> this✝ : 0 < g.s;  this : 0 < k.s
    have t := tendsto_atTop_add_const_left _ (g.s+k.s) tendsto_id
    --> t : Tendsto (fun x => g.s + k.s + id x) atTop atTop
    have w := Wt (ds g.c k.c)
    --> w : Tendsto (fun x => W x (ds g.c k.c)) atTop (𝓝 0)
    refine ((((w.comp (t.atTop_add_atTop tendsto_id)).sub (w.comp t)).const_mul _).sub (((w.comp t).sub_const _).const_mul _)).congr' ((eventually_ge_atTop 0).mono fun M m => ?_)
    --> M : ℝ;  m : 0 ≤ M
    --> ⊢ 4 / π * (((fun x => W x (ds g.c k.c)) ∘ fun x => g.s + k.s + id x + id x) M - ((fun x => W x (ds g.c k.c)) ∘ fun x => g.s + k.s + id x) M) - 4 / π * (((fun x => W x (ds g.c k.c)) ∘ fun x => g.s + k.s + id x) M - g.D k) = (fun M => inner ℝ (v g M) (v k M)) M
    beta_reduce
    --> ⊢ … = inner ℝ (v g M) (v k M)
    rw [ftc g M m _ (fun t => 4/π*(W (g.s+k.s+M+t) (ds g.c k.c)-W (g.s+k.s+t) (ds g.c k.c)))]
    --> ⊢ … = 4 / π * (W (g.s + k.s + M + M) (ds g.c k.c) - W (g.s + k.s + M) (ds g.c k.c)) - 4 / π * (W (g.s + k.s + M + 0) (ds g.c k.c) - W (g.s + k.s + 0) (ds g.c k.c))
    · simp [Ga.D]
    --> ⊢ ∀ (t : ℝ), 0 ≤ t → HasDerivAt (fun t => 4 / π * (W (g.s + k.s + M + t) (ds g.c k.c) - W (g.s + k.s + t) (ds g.c k.c))) (inner ℝ (e (g.ev t).H) (v k M)) t
    intro t h
    --> t : ℝ;  h : 0 ≤ t
    refine ((((Wd (s:=g.s+k.s+M+t) (by positivity) _).comp_const_add _ t).fun_sub ((Wd (s:=g.s+k.s+t) (by positivity) _).comp_const_add _ t)).const_mul _).congr_deriv ?_
    --> ⊢ 4 / π * (-π * gn (g.s + k.s + M + t) (ds g.c k.c) - -π * gn (g.s + k.s + t) (ds g.c k.c)) = inner ℝ (e (g.ev t).H) (v k M)
    rw [real_inner_comm,a _ _ m,Ga.Hv,(Ga.two _ _).2,(Ga.two _ _).2]
    --> ⊢ … = 4 * k.ov (g.ev t) - 4 * (k.ev M).ov (g.ev t)
    simp only [Ga.ov,Ga.ev,abs_of_nonneg m,abs_of_nonneg h,dsc k.c]; field_simp; /-> ⊢ -gn (g.s + k.s + M + t) (ds g.c k.c) - -gn (g.s + k.s + t) (ds g.c k.c) = gn (k.s + (g.s + t)) (ds g.c k.c) - gn (k.s + M + (g.s + t)) (ds g.c k.c) -/ ring_nf
  have := le_of_tendsto_of_tendsto' ((tendsto_finset_sum s fun i _ => (A (g i)).const_mul (q i)).const_mul (1/2))
    (((tendsto_finset_sum s fun i _ => tendsto_finset_sum s fun j _ => (B (g i) (g j)).const_mul (q i*q j)).const_mul (1/8)).const_add (TT u u)) fun M => by
      --> M : ℝ
      --> ⊢ 1 / 2 * ∑ c ∈ s, q c * inner ℝ (v (g c) M) (e u) ≤ (TT u) u + 1 / 8 * ∑ c ∈ s, ∑ c_1 ∈ s, q c * q c_1 * inner ℝ (v (g c) M) (v (g c_1) M)
      have := real_inner_self_nonneg (x:=(∑ i ∈ s, q i•v (g i) M)-(2:ℝ)•e u)
      --> this : 0 ≤ inner ℝ (∑ i ∈ s, q i • v (g i) M - 2 • e u) (∑ i ∈ s, q i • v (g i) M - 2 • e u)
      rw [real_inner_sub_sub_self,sum_inner,sum_inner] at this
      --> this : 0 ≤ ∑ i ∈ s, inner ℝ (q i • v (g i) M) (∑ i ∈ s, q i • v (g i) M) - 2 * ∑ i ∈ s, inner ℝ (q i • v (g i) M) (2 • e u) + inner ℝ (2 • e u) (2 • e u)
      simp only [inner_sum,real_inner_smul_left,real_inner_smul_right,he] at this
      --> this : 0 ≤ ∑ x ∈ s, ∑ x_1 ∈ s, q x_1 * (q x * inner ℝ (v (g x) M) (v (g x_1) M)) - 2 * ∑ x ∈ s, 2 * (q x * inner ℝ (v (g x) M) (e u)) + 2 * (2 * (2 * (TT u) u))
      simp only [mul_left_comm _ (2:ℝ),← mul_sum] at this
      --> this : 0 ≤ … - 2 * (2 * ∑ i ∈ s, q i * inner ℝ (v (g i) M) (e u)) + 2 * (2 * (2 * (TT u) u))
      have k : ∑ i ∈ s, ∑ j ∈ s, q i*q j*inner ℝ (v (g i) M) (v (g j) M)=∑ i ∈ s, ∑ j ∈ s, q j*(q i*inner ℝ (v (g i) M) (v (g j) M)) := by cring
      linarith
  --> this : 1 / 2 * ∑ c ∈ s, q c * ((4 * ∫ (x : Space), (g c).f x * ↑u x) - 4 * 0) ≤ (TT u) u + 1 / 8 * ∑ c ∈ s, ∑ c_1 ∈ s, q c * q c_1 * (4 / π * (0 - 0) - 4 / π * (0 - (g c).D (g c_1)))
  refine le_trans (le_of_eq ?_) (this.trans_eq ?_)
  --> ⊢ … = 1 / 2 * ∑ c ∈ s, q c * ((4 * ∫ (x : Space), (g c).f x * ↑u x) - 4 * 0)
  · simp only [mul_sum]; /-> ⊢ ∑ i ∈ s, 2 * (q i * ∫ (x : Space), (g i).f x * ↑u x) = ∑ i ∈ s, 1 / 2 * (q i * ((4 * ∫ (x : Space), (g i).f x * ↑u x) - 4 * 0)) -/ cring
  --> ⊢ (TT u) u + 1 / 8 * ∑ c ∈ s, ∑ c_1 ∈ s, q c * q c_1 * (4 / π * (0 - 0) - 4 / π * (0 - (g c).D (g c_1))) = …
  · congr 1; simp only [mul_sum,Finset.sum_div]; /-> ⊢ ∑ x ∈ s, ∑ i ∈ s, 1 / 8 * (q x * q i * (4 / π * (0 - 0) - 4 / π * (0 - (g x).D (g i)))) = ∑ x ∈ s, ∑ i ∈ s, q x * q i * (g x).D (g i) / (2 * π) -/ cring
lemma Dpos {ι : Type} (s : Finset ι) (q : ι → ℝ) (g : ι → Ga) : 0 ≤ ∑ i ∈ s, ∑ j ∈ s, q i*q j*(g i).D (g j) := by
  have := dual s q g 0
  --> this : 2 * ∑ i ∈ s, q i * ∫ (x : Space), (g i).f x * ↑0 x ≤ (TT 0) 0 + (∑ i ∈ s, ∑ j ∈ s, q i * q j * (g i).D (g j)) / (2 * π)
  simp at this
  --> this : 0 ≤ (∑ i ∈ s, ∑ j ∈ s, q i * q j * (g i).D (g j)) / (2 * π)
  simpa using (le_div_iff₀ (by positivity)).1 this
end
section
abbrev SS := Metric.sphere (0:Space) 1
def sg : Measure SS := volume.toSphere
instance : IsFiniteMeasure sg := by unfold sg; infer_instance
lemma sn (w : SS) : ‖w.1‖=1 := by simp
lemma s1 (w : SS) : w.1 0^2+w.1 1^2+w.1 2^2=1 := by rw [← nsq,sn]; simp
lemma polar0 (f : Fn) : ∫ x, f x=∫ p, f (p.2.1•p.1.1) ∂sg.prod (.volumeIoiPow 2) := by
  have m := (volume : Measure Space).measurePreserving_homeomorphUnitSphereProd
  rw [show Module.finrank ℝ Space-1=2 by simp] at m
  rw [sg,← m.integral_comp (Homeomorph.measurableEmbedding _)]
  conv_lhs => rw [← restrict_compl_singleton (μ:=volume) (0:Space),← integral_subtype_comap (measurableSet_singleton _).compl]
  congr 1; ext x; have : x.1≠0 := x.2
  simp [this]
lemma vip (f : ℝ → ℝ) : ∫ r, f r.1 ∂Measure.volumeIoiPow 2=∫ r in Set.Ioi 0, r^2*f r := by
  simp only [Measure.volumeIoiPow,ENNReal.ofReal]
  rw [integral_withDensity_eq_integral_smul (by fun_prop),integral_subtype_comap measurableSet_Ioi fun a ↦ Real.toNNReal (a^2)•f a]
  simp [NNReal.smul_def,sq_nonneg]
lemma polar {f : Fn} (h : Continuous f) {M : ℝ} (m0 : 0≤M) : ∫ x in Metric.closedBall 0 M, f x=∫ r in (0:ℝ)..M, r^2*∫ w, f (r•w.1) ∂sg := by
  rw [← integral_indicator measurableSet_closedBall,polar0,integral_prod_symm,vip (fun r => ∫ w, (Metric.closedBall 0 M).indicator f (r•w.1) ∂sg),intervalIntegral.integral_of_le m0,← Set.Ioi_inter_Iic,← setIntegral_indicator measurableSet_Iic]
  --> ⊢ ∫ (r : ℝ) in Set.Ioi 0, r ^ 2 * ∫ (w : ↑SS), (Metric.closedBall 0 M).indicator f (r • ↑w) ∂sg = ∫ (x : ℝ) in Set.Ioi 0, (Set.Iic M).indicator (fun x => x ^ 2 * ∫ (w : ↑SS), f (x • ↑w) ∂sg) x ∂volume
  · refine setIntegral_congr_fun measurableSet_Ioi fun r (k : 0<r) => ?_
    --> r : ℝ;  k : 0 < r  ⊢ … = (Set.Iic M).indicator … r
    by_cases l : r≤M <;> simp [Set.indicator,norm_smul,abs_of_pos k,l]
  --> ⊢ Integrable (fun p => (Metric.closedBall 0 M).indicator f (↑p.2 • ↑p.1)) (sg.prod (Measure.volumeIoiPow 2))
  have m := (volume : Measure Space).measurePreserving_homeomorphUnitSphereProd
  --> m : MeasurePreserving (⇑(homeomorphUnitSphereProd Space)) (Measure.comap Subtype.val volume) (volume.toSphere.prod (Measure.volumeIoiPow (Module.finrank ℝ Space - 1)))
  rw [show Module.finrank ℝ Space-1=2 by simp] at m
  --> m : MeasurePreserving (⇑(homeomorphUnitSphereProd Space)) (Measure.comap Subtype.val volume) (volume.toSphere.prod (Measure.volumeIoiPow 2))
  rw [sg,← m.integrable_comp_emb (Homeomorph.measurableEmbedding _)]
  --> ⊢ Integrable (… ∘ ⇑(homeomorphUnitSphereProd Space)) (Measure.comap Subtype.val volume)
  have i := ((h.continuousOn.integrableOn_compact (μ:=volume) (isCompact_closedBall 0 M)).integrable_indicator measurableSet_closedBall).integrableOn (s:={0}ᶜ)
  --> i : IntegrableOn ((Metric.closedBall 0 M).indicator f) {0}ᶜ volume
  refine ((integrableOn_iff_comap_subtypeVal (measurableSet_singleton _).compl).1 i).congr (ae_of_all _ fun x => ?_)
  --> x : ↑{0}ᶜ  ⊢ ((Metric.closedBall 0 M).indicator f ∘ Subtype.val) x = … x
  have : x.1≠0 := x.2
  simp [this]
lemma sinv (U : Space ≃ₗᵢ[ℝ] Space) (f : Fn) : ∫ w, f (U w.1) ∂sg=∫ w, f w.1 ∂sg := …  -- left out, as it's proved elsewhere
abbrev E2 := Lp ℝ 2 sg
def tL : C(SS,ℝ) →L[ℝ] E2 := ContinuousMap.toLp 2 sg ℝ
lemma si {f : SS → ℝ} (h : Continuous f) : Integrable f sg := h.integrable_of_hasCompactSupport (.of_compactSpace _)
lemma tLi (f g : C(SS,ℝ)) : HI sg (fun w => f w*g w) (inner ℝ (tL f) (tL g)) := ⟨si (by fun_prop),by rw [tL,ContinuousMap.inner_toLp]; /-> ⊢ ∫ (x : ↑SS), f x * g x ∂sg = ∫ (x : ↑SS), g x * (starRingEnd ℝ) (f x) ∂sg -/ simp [mul_comm]⟩
lemma curve (F G : C(ℝ×SS,ℝ)) (h : ∀ t w, HasDerivAt (fun t => F (t,w)) (G (t,w)) t) (t) : HasDerivAt (fun t => tL (F.curry t)) (tL (G.curry t)) t := by
  have e t : F.curry t=F.curry 0+∫ s in (0:ℝ)..t, G.curry s := by
    ext w
    --> w : ↑SS  ⊢ (F.curry t) w = (F.curry 0 + ∫ (s : ℝ) in 0..t, G.curry s) w
    have := (ContinuousMap.evalCLM ℝ w).intervalIntegral_comp_comm (G.curry.continuous.intervalIntegrable (μ:=volume) 0 t)
    --> this : ∫ (x : ℝ) in 0..t, (ContinuousMap.evalCLM ℝ w) (G.curry x) = (ContinuousMap.evalCLM ℝ w) (∫ (x : ℝ) in 0..t, G.curry x)
    simp at this
    --> this : ∫ (x : ℝ) in 0..t, G (x, w) = (∫ (x : ℝ) in 0..t, G.curry x) w
    rw [ContinuousMap.add_apply,← this,intervalIntegral.integral_eq_sub_of_hasDerivAt (fun t _ => h t w) (Continuous.intervalIntegrable (by fun_prop) _ _)]; /-> ⊢ (F.curry t) w = (F.curry 0) w + (F (t, w) - F (0, w)) -/ simp
  exact tL.hasFDerivAt.comp_hasDerivAt t (((G.curry.continuous.integral_hasStrictDerivAt 0 t).hasDerivAt.const_add _).congr_of_eventuallyEq (.of_forall e))
def Lo (k : Fin 3) (f : Fn) : Fn := fun x => x (k+1)*pd (k+2) f x-x (k+2)*pd (k+1) f x
lemma cLo {f} (h : ContDiff ℝ 1 f) (k) : Continuous (Lo k f) := by have := cpd h; unfold Lo; /-> this : ∀ (k : Fin 3), Continuous (pd k f)  ⊢ Continuous fun x => x.ofLp (k + 1) * pd (k + 2) f x - x.ofLp (k + 2) * pd (k + 1) f x -/ fun_prop
lemma sibp {f} (h : ContDiff ℝ 1 f) (k) : HI sg (fun w => Lo k f w.1) 0 := by
  have c := h.continuous; have c' := cLo h k
  --> c : Continuous f;  c' : Continuous (Lo k f)
  refine ⟨si (by fun_prop),?_⟩
  --> ⊢ ∫ (x : ↑SS), Lo k f ↑x ∂sg = 0
  have := (curve ⟨fun p => f (rotf k p.1 p.2.1),by unfold rotf; fun_prop⟩ ⟨fun p => Lo k f (rotf k p.1 p.2.1),by unfold rotf; fun_prop⟩ (fun t w => by
    --> t : ℝ;  w : ↑SS
    --> ⊢ HasDerivAt (fun t => { toFun := fun p => f (rotf k p.1 ↑p.2), continuous_toFun := ⋯ } (t, w)) ({ toFun := fun p => Lo k f (rotf k p.1 ↑p.2), continuous_toFun := ⋯ } (t, w)) t
    have s := fun c => (hasDerivAt_sin t).mul_const c; have c := fun c => (hasDerivAt_cos t).mul_const c
    --> s : ∀ (c : ℝ), HasDerivAt (fun y => sin y * c) (cos t * c) t
    --> c : ∀ (c : ℝ), HasDerivAt (fun y => cos y * c) (-sin t * c) t
    have d : HasDerivAt (fun t => rotf k t w.1) _ t := ((((c _).fun_sub (s _)).smul_const _).const_add _).fun_add (((s _).fun_add (c _)).smul_const _)
    --> d : HasDerivAt (fun t => rotf k t ↑w) ((-sin t * (↑w).ofLp (k + 1) - cos t * (↑w).ofLp (k + 2)) • ee (k + 1) + (cos t * (↑w).ofLp (k + 1) + -sin t * (↑w).ofLp (k + 2)) • ee (k + 2)) t
    refine ((df h _).hasFDerivAt.comp_hasDerivAt t d).congr_deriv ?_
    --> ⊢ (fderiv ℝ f (rotf k t ↑w)) ((-sin t * (↑w).ofLp (k + 1) - cos t * (↑w).ofLp (k + 2)) • ee (k + 1) + (cos t * (↑w).ofLp (k + 1) + -sin t * (↑w).ofLp (k + 2)) • ee (k + 2)) = … (t, w)
    rw [fdx]; fin_cases k <;> simp [Lo,rotf] <;> ring) 0).inner ℝ (hasDerivAt_const _ (tL 1))
  --> this : HasDerivAt (fun t => inner ℝ (tL ({ toFun := fun p => f (rotf k p.1 ↑p.2), continuous_toFun := ⋯ }.curry t)) (tL 1)) (inner ℝ (tL ({ toFun := fun p => f (rotf k p.1 ↑p.2), continuous_toFun := ⋯ }.curry 0)) 0 + inner ℝ (tL ({ toFun := fun p => Lo k f (rotf k p.1 ↑p.2), continuous_toFun := ⋯ }.curry 0)) (tL 1)) 0
  simp only [← (tLi _ _).2] at this
  --> this : HasDerivAt (fun t => ∫ (x : ↑SS), … x * 1 x ∂sg) (… + ∫ (x : ↑SS), … x * 1 x ∂sg) 0
  simp [← rota,sinv _ f,sinv _ (Lo k f)] at this
  --> this : HasDerivAt (fun t => ∫ (w : ↑SS), f ↑w ∂sg) (∫ (w : ↑SS), Lo k f ↑w ∂sg) 0
  exact this.unique (hasDerivAt_const _ _)
def C1 : Submodule ℝ Fn where
  carrier := {f | ContDiff ℝ 1 f}
  add_mem' a b := ContDiff.add (𝕜:=ℝ) (n:=1) a b
  zero_mem' := contDiff_const (𝕜:=ℝ) (n:=1) (c:=(0:ℝ))
  smul_mem' c _ a := ContDiff.const_smul (𝕜:=ℝ) (n:=1) c a
lemma c1 (f : C1) : ContDiff ℝ 1 f.1 := f.2
def io0 : C1 →ₗ[ℝ] C(SS,ℝ) := ⟨⟨fun f => ⟨fun w => f.1 w.1,(c1 f).continuous.comp continuous_subtype_val⟩,fun _ _ => rfl⟩,fun _ _ => rfl⟩
def io : C1 →ₗ[ℝ] E2 := tL.toLinearMap ∘ₗ io0
def LL (k : Fin 3) : C1 →ₗ[ℝ] E2 := tL.toLinearMap ∘ₗ
  ⟨⟨fun f => ⟨fun w => Lo k f.1 w.1,(cLo (c1 f) k).comp continuous_subtype_val⟩,fun f g => by ext; simp [Lo,pd_add (c1 f) (c1 g)]; ring⟩,fun c f => by ext; simp [Lo,pd_smul (c1 f)]; /-> a✝ : ↑SS  ⊢ (↑a✝).ofLp (k + 1) * (c * pd (k + 2) ↑f ↑a✝) - (↑a✝).ofLp (k + 2) * (c * pd (k + 1) ↑f ↑a✝) = c * ((↑a✝).ofLp (k + 1) * pd (k + 2) ↑f ↑a✝ - (↑a✝).ofLp (k + 2) * pd (k + 1) ↑f ↑a✝) -/ ring⟩
lemma ioi (f g : C1) : HI sg (fun w => f.1 w.1*g.1 w.1) (inner ℝ (io f) (io g)) := tLi (io0 f) (io0 g)
def DD (f g : C1) : ℝ := ∑ k, inner ℝ (LL k f) (LL k g)
lemma DDi (f g : C1) : HI sg (fun w => ∑ k, Lo k f.1 w.1*Lo k g.1 w.1) (DD f g) := HI.sum _ fun k _ =>
  tLi ⟨_,(cLo (c1 f) k).comp continuous_subtype_val⟩ ⟨_,(cLo (c1 g) k).comp continuous_subtype_val⟩
lemma DDs (f g) : DD f g=DD g f := sum_congr rfl fun _ _ => real_inner_comm _ _
def Lap (P Q : C1) := ∀ f, DD P f=inner ℝ (io Q) (io f)
lemma Lap.add {a b c d} (h : Lap a b) (k : Lap c d) : Lap (a+c) (b+d) := fun f => by
  --> ⊢ DD (a + c) f = inner ℝ (io (b + d)) (io f)
  rw [map_add,inner_add_left,← h,← k]; /-> ⊢ DD (a + c) f = DD a f + DD c f -/ simp only [DD,map_add,inner_add_left,sum_add_distrib]
lemma Lap.smul {a b} (h : Lap a b) (c : ℝ) : Lap (c•a) (c•b) := fun f => by
  --> ⊢ DD (c • a) f = inner ℝ (io (c • b)) (io f)
  rw [map_smul,real_inner_smul_left,← h]; /-> ⊢ DD (c • a) f = c * DD a f -/ simp only [DD,map_smul,real_inner_smul_left,mul_sum]
lemma Lap.z : Lap 0 0 := fun f => by simp [DD]
lemma Lap.cg {a b c} (h : Lap a b) (e : b=c) : Lap a c := e ▸ h
def mo (a b c : ℕ) : C1 := ⟨fun x => x 0^a*x 1^b*x 2^c,by change ContDiff ℝ 1 _; fun_prop⟩
lemma pdmo (a b c k x) : pd k (mo a b c).1 x=a*ee k 0*(mo (a-1) b c).1 x+b*ee k 1*(mo a (b-1) c).1 x+c*ee k 2*(mo a b (c-1)).1 x := by
  have e (j : Fin 3) (n : ℕ) := pd_comp (f:=fun x => x j) (x:=x) (by fun_prop) (hasDerivAt_pow n _) k
  --> e : ∀ (j : Fin 3) (n : ℕ), pd k (fun x => x.ofLp j ^ n) x = ↑n * x.ofLp j ^ (n - 1) * pd k (fun x => x.ofLp j) x
  simp only [mo]
  --> ⊢ pd k (fun x => x.ofLp 0 ^ a * x.ofLp 1 ^ b * x.ofLp 2 ^ c) x = ↑a * (ee k).ofLp 0 * (x.ofLp 0 ^ (a - 1) * x.ofLp 1 ^ b * x.ofLp 2 ^ c) + ↑b * (ee k).ofLp 1 * (x.ofLp 0 ^ a * x.ofLp 1 ^ (b - 1) * x.ofLp 2 ^ c) + ↑c * (ee k).ofLp 2 * (x.ofLp 0 ^ a * x.ofLp 1 ^ b * x.ofLp 2 ^ (c - 1))
  rw [pd_mul (by fun_prop) (by fun_prop),pd_mul (by fun_prop) (by fun_prop)]; simp only [e,pd_co]; /-> ⊢ (↑a * x.ofLp 0 ^ (a - 1) * (ee k).ofLp 0 * x.ofLp 1 ^ b + x.ofLp 0 ^ a * (↑b * x.ofLp 1 ^ (b - 1) * (ee k).ofLp 1)) * x.ofLp 2 ^ c + x.ofLp 0 ^ a * x.ofLp 1 ^ b * (↑c * x.ofLp 2 ^ (c - 1) * (ee k).ofLp 2) = … -/ ring
def lm (d : ℕ) : ℝ := d*(d+1)
lemma lmm : StrictMono lm := fun a b h => by unfold lm; gcongr
lemma lapmo (a b c : ℕ) (hc : c≤1) : Lap (mo a b c) (lm (a+b+c)•mo a b c-((a*(a-1):ℝ)•mo (a-2) b c+(b*(b-1):ℝ)•mo a (b-2) c)) := by
  intro f
  --> f : ↥C1  ⊢ DD (mo a b c) f = inner ℝ (io …) (io f)
  have I (k) (n : ℝ) (a b c) := (sibp ((c1 (mo a b c)).mul (c1 f)) k).mul n
  --> I : ∀ (k : Fin 3) (n : ℝ) (a b c : ℕ), HI sg (fun x => n * Lo k (fun x => ↑(mo a b c) x * ↑f x) ↑x) (n * 0)
  refine ((ioi _ f).eq ((DDi (mo a b c) f).sub ((((I 0 c a (b+1) (c-1)).sub (I 0 b a (b-1) (c+1))).add ((I 1 a (a-1) b (c+1)).sub (I 1 c (a+1) b (c-1)))).add ((I 2 b (a+1) (b-1) c).sub (I 2 a (a-1) (b+1) c)))) fun w => ?_).symm ▸ (by simp)
  --> w : ↑SS
  --> ⊢ ↑… ↑w * ↑f ↑w = ∑ k, Lo k ↑(mo a b c) ↑w * Lo k ↑f ↑w - (↑c * Lo 0 (fun x => ↑(mo a (b + 1) (c - 1)) x * ↑f x) ↑w - ↑b * Lo 0 (fun x => ↑(mo a (b - 1) (c + 1)) x * ↑f x) ↑w + (↑a * Lo 1 (fun x => ↑(mo (a - 1) b (c + 1)) x * ↑f x) ↑w - ↑c * Lo 1 (fun x => ↑(mo (a + 1) b (c - 1)) x * ↑f x) ↑w) + (↑b * Lo 2 (fun x => ↑(mo (a + 1) (b - 1) c) x * ↑f x) ↑w - ↑a * Lo 2 (fun x => ↑(mo (a - 1) (b + 1) c) x * ↑f x) ↑w))
  have s := s1 w
  --> s : (↑w).ofLp 0 ^ 2 + (↑w).ofLp 1 ^ 2 + (↑w).ofLp 2 ^ 2 = 1
  generalize w.1=x at *
  --> x : Space;  s : x.ofLp 0 ^ 2 + x.ofLp 1 ^ 2 + x.ofLp 2 ^ 2 = 1
  --> ⊢ … x * ↑f x = ∑ k, Lo k (↑(mo a b c)) x * Lo k (↑f) x - (↑c * Lo 0 … x - ↑b * Lo 0 … x + (↑a * Lo 1 … x - ↑c * Lo 1 … x) + (↑b * Lo 2 … x - ↑a * Lo 2 … x))
  simp only [Lo,pd_mul (c1 _) (c1 _),pdmo,Fin.sum_univ_three]
  linear_combination (norm:=skip) (a*(a-1)*(mo (a-2) b c).1 x+b*(b-1)*(mo a (b-2) c).1 x)*f.1 x*s
  simp [mo,lm]
  interval_cases c <;> rcases a with _|_|a <;> rcases b with _|_|b <;> simp <;> ring
def Low (d : ℕ) : Submodule ℝ C1 := .span ℝ {m | ∃ a b c, c≤1 ∧ a+b+c<d ∧ m=mo a b c}
lemma Lowm {a b} (h : a≤b) : Low a ≤ Low b := Submodule.span_mono fun m ⟨a,b,c,p,q,r⟩ => ⟨a,b,c,p,by omega,r⟩
lemma Lowi {a b c d} (h : c≤1) (k : a+b+c<d) : mo a b c ∈ Low d := Submodule.subset_span ⟨a,b,c,h,k,rfl⟩
lemma lapm (a b c : ℕ) (hc : c≤1) : ∃ r ∈ Low (a+b+c), Lap (mo a b c) (lm (a+b+c)•mo a b c-r) := by
  refine ⟨_,add_mem ?_ ?_,lapmo a b c hc⟩
  --> ⊢ (↑a * (↑a - 1)) • mo (a - 2) b c ∈ Low (a + b + c)
  · rcases a with _|a; simp; /-> ⊢ (↑(a + 1) * (↑(a + 1) - 1)) • mo (a + 1 - 2) b c ∈ Low (a + 1 + b + c) -/ exact Submodule.smul_mem _ _ (Lowi hc (by omega))
  --> ⊢ (↑b * (↑b - 1)) • mo a (b - 2) c ∈ Low (a + b + c)
  · rcases b with _|b; simp; /-> ⊢ (↑(b + 1) * (↑(b + 1) - 1)) • mo a (b + 1 - 2) c ∈ Low (a + (b + 1) + c) -/ exact Submodule.smul_mem _ _ (Lowi hc (by omega))
lemma solv (n d) (h : d≤n) : ∀ r ∈ Low d, ∃ q ∈ Low d, Lap q (lm n•q+r) := by
  induction d using Nat.strong_induction_on with | _ d ih => ?_
  --> ih : ∀ m < d, m ≤ n → ∀ r ∈ Low m, ∃ q ∈ Low m, Lap q (lm n • q + r)
  intro r hr
  --> r : ↥C1;  hr : r ∈ Low d
  induction hr using Submodule.span_induction with
  | mem m hm =>
    --> m : ↥C1;  hm : m ∈ {m | ∃ a b, ∃ c ≤ 1, a + b + c < d ∧ m = mo a b c}
    --> ⊢ ∃ q ∈ Low d, Lap q (lm n • q + m)
    obtain ⟨a,b,c,p,k,rfl⟩ := hm
    --> a b c : ℕ;  p : c ≤ 1;  k : a + b + c < d  ⊢ ∃ q ∈ Low d, Lap q (lm n • q + mo a b c)
    obtain ⟨r,hr,l⟩ := lapm a b c p
    --> hr : r ∈ Low (a + b + c);  l : Lap (mo a b c) (lm (a + b + c) • mo a b c - r)
    obtain ⟨q,hq,l'⟩ := ih _ k (by omega) r hr
    --> q : ↥C1;  hq : q ∈ Low (a + b + c);  l' : Lap q (lm n • q + r)
    have := sub_ne_zero.2 (lmm (k.trans_le h)).ne
    --> this : lm (a + b + c) - lm n ≠ 0
    exact ⟨_,Submodule.smul_mem _ _ (add_mem (Lowi p k) (Lowm k.le hq)),((l.add l').smul (lm (a+b+c)-lm n)⁻¹).cg (by match_scalars <;> field_simp <;> ring)⟩
  --> ⊢ ∃ q ∈ Low d, Lap q (lm n • q + 0)
  | zero => exact ⟨0,zero_mem _,Lap.z.cg (by simp)⟩
  --> x y : ↥C1;  hx✝ : x ∈ Submodule.span ℝ {m | ∃ a b, ∃ c ≤ 1, a + b + c < d ∧ m = mo a b c}
  --> hy✝ : y ∈ Submodule.span ℝ {m | ∃ a b, ∃ c ≤ 1, a + b + c < d ∧ m = mo a b c}
  --> a : ∃ q ∈ Low d, Lap q (lm n • q + x);  b : ∃ q ∈ Low d, Lap q (lm n • q + y)
  --> ⊢ ∃ q ∈ Low d, Lap q (lm n • q + (x + y))
  | add x y _ _ a b => obtain ⟨p,a,l⟩ := a; obtain ⟨q,b,k⟩ := b; /-> p : ↥C1;  a : p ∈ Low d;  l : Lap p (lm n • p + x);  q : ↥C1;  b : q ∈ Low d;  k : Lap q (lm n • q + y) -/ exact ⟨_,add_mem a b,(l.add k).cg (by module)⟩
  --> c : ℝ;  x : ↥C1;  hx✝ : x ∈ Submodule.span ℝ {m | ∃ a b, ∃ c ≤ 1, a + b + c < d ∧ m = mo a b c}
  --> a : ∃ q ∈ Low d, Lap q (lm n • q + x)  ⊢ ∃ q ∈ Low d, Lap q (lm n • q + c • x)
  | smul c x _ a => obtain ⟨p,a,l⟩ := a; /-> p : ↥C1;  a : p ∈ Low d;  l : Lap p (lm n • p + x) -/ exact ⟨_,Submodule.smul_mem _ c a,(l.smul c).cg (by module)⟩
lemma harm : ∃ M : ℕ → Submodule ℝ C1, (∀ l, ∃ Y : Fin (2*l+1) → C1, M l=.span ℝ (Set.range Y)) ∧ (∀ l, ∀ y ∈ M l, Lap y (lm l•y)) ∧ ∀ d, Low d ≤ ⨆ l, M l := by
  have (l : ℕ) (i : Fin (2*l+1)) : ∃ Y, Lap Y (lm l•Y) ∧ Y-mo (i.1/2) (l-i.1/2-i.1%2) (i.1%2) ∈ Low l := by
    have := lapm (i.1/2) (l-i.1/2-i.1%2) (i.1%2) (by omega)
    --> this : ∃ r ∈ Low (↑i / 2 + (l - ↑i / 2 - ↑i % 2) + ↑i % 2), Lap (mo (↑i / 2) (l - ↑i / 2 - ↑i % 2) (↑i % 2)) (lm (↑i / 2 + (l - ↑i / 2 - ↑i % 2) + ↑i % 2) • mo (↑i / 2) (l - ↑i / 2 - ↑i % 2) (↑i % 2) - r)
    rw [show i.1/2+(l-i.1/2-i.1%2)+i.1%2=l by omega] at this
    --> this : ∃ r ∈ Low l, Lap … (lm l • … - r)
    obtain ⟨r,hr,k⟩ := this
    --> r : ↥C1;  hr : r ∈ Low l
    --> k : Lap (mo (↑i / 2) (l - ↑i / 2 - ↑i % 2) (↑i % 2)) (lm l • mo (↑i / 2) (l - ↑i / 2 - ↑i % 2) (↑i % 2) - r)
    obtain ⟨q,hq,k'⟩ := solv l l le_rfl r hr
    --> q : ↥C1;  hq : q ∈ Low l;  k' : Lap q (lm l • q + r)
    exact ⟨_,(k.add k').cg (by module),by simpa⟩
  choose Y a b using this
  --> Y : (l : ℕ) → Fin (2 * l + 1) → ↥C1;  a : ∀ (l : ℕ) (i : Fin (2 * l + 1)), Lap (Y l i) (lm l • Y l i)
  --> b : ∀ (l : ℕ) (i : Fin (2 * l + 1)), Y l i - mo (↑i / 2) (l - ↑i / 2 - ↑i % 2) (↑i % 2) ∈ Low l
  refine ⟨fun l => .span ℝ (Set.range (Y l)),fun l => ⟨_,rfl⟩,fun l y h => ?_,fun d => ?_⟩
  --> l : ℕ;  y : ↥C1;  h : y ∈ (fun l => Submodule.span ℝ (Set.range (Y l))) l  ⊢ Lap y (lm l • y)
  · induction h using Submodule.span_induction with
    --> m : ↥C1;  h : m ∈ Set.range (Y l)  ⊢ Lap m (lm l • m)
    | mem m h => obtain ⟨i,rfl⟩ := h; /-> i : Fin (2 * l + 1)  ⊢ Lap (Y l i) (lm l • Y l i) -/ exact a l i
    --> ⊢ Lap 0 (lm l • 0)
    | zero => exact Lap.z.cg (by simp)
    --> x : ↥C1;  hx✝ : x ∈ Submodule.span ℝ (Set.range (Y l));  hy✝ : y ∈ Submodule.span ℝ (Set.range (Y l))
    --> a : Lap x (lm l • x);  b : Lap y (lm l • y)  ⊢ Lap (x + y) (lm l • (x + y))
    | add x y _ _ a b => exact (a.add b).cg (by module)
    --> c : ℝ;  x : ↥C1;  hx✝ : x ∈ Submodule.span ℝ (Set.range (Y l));  a : Lap x (lm l • x)
    --> ⊢ Lap (c • x) (lm l • c • x)
    | smul c x _ a => exact (a.smul c).cg (by module)
  --> d : ℕ  ⊢ Low d ≤ ⨆ l, (fun l => Submodule.span ℝ (Set.range (Y l))) l
  induction d using Nat.strong_induction_on with | _ d ih => ?_
  --> ih : ∀ m < d, Low m ≤ ⨆ l, (fun l => Submodule.span ℝ (Set.range (Y l))) l
  refine Submodule.span_le.2 ?_
  --> ⊢ {m | ∃ a b, ∃ c ≤ 1, a + b + c < d ∧ m = mo a b c} ⊆ ↑(⨆ l, (fun l => Submodule.span ℝ (Set.range (Y l))) l)
  rintro _ ⟨x,y,z,p,k,rfl⟩
  --> x y z : ℕ;  p : z ≤ 1;  k : x + y + z < d
  --> ⊢ mo x y z ∈ ↑(⨆ l, (fun l => Submodule.span ℝ (Set.range (Y l))) l)
  have := (Submodule.sub_mem_iff_right _ (Submodule.mem_iSup_of_mem (x+y+z) (Submodule.subset_span (Set.mem_range_self _)))).1 (ih _ k (b (x+y+z) ⟨2*x+z,by omega⟩))
  --> this : mo (↑⟨2 * x + z, ⋯⟩ / 2) (x + y + z - ↑⟨2 * x + z, ⋯⟩ / 2 - ↑⟨2 * x + z, ⋯⟩ % 2) (↑⟨2 * x + z, ⋯⟩ % 2) ∈ ⨆ i, Submodule.span ℝ (Set.range (Y i))
  rw [SetLike.mem_coe]; /-> ⊢ mo x y z ∈ ⨆ l, (fun l => Submodule.span ℝ (Set.range (Y l))) l -/ convert this using 2 <;> dsimp only <;> omega
lemma sdense (N : Submodule ℝ C1) (h : ∀ d, Low d ≤ N) : Dense (io '' N) := by
  have m c : ∀ a b, io0 (mo a b c) ∈ N.map io0 := by
    induction c using Nat.twoStepInduction with
    --> ⊢ ∀ (a b : ℕ), io0 (mo a b 0) ∈ Submodule.map io0 N
    | zero => exact fun a b => ⟨_,h _ (Lowi (by simp) (Nat.lt_succ_self _)),rfl⟩
    --> ⊢ ∀ (a b : ℕ), io0 (mo a b 1) ∈ Submodule.map io0 N
    | one => exact fun a b => ⟨_,h _ (Lowi (by simp) (Nat.lt_succ_self _)),rfl⟩
    | more c k _ =>
      --> k : ∀ (a b : ℕ), io0 (mo a b c) ∈ Submodule.map io0 N
      --> a✝ : ∀ (a b : ℕ), io0 (mo a b (c + 1)) ∈ Submodule.map io0 N
      --> ⊢ ∀ (a b : ℕ), io0 (mo a b (c + 2)) ∈ Submodule.map io0 N
      intro a b
      --> a b : ℕ
      convert sub_mem (sub_mem (k a b) (k (a+2) b)) (k a (b+2)) using 1
      --> ⊢ io0 (mo a b (c + 2)) = io0 (mo a b c) - io0 (mo (a + 2) b c) - io0 (mo a (b + 2) c)
      ext w; simp [io0,mo]; /-> w : ↑SS  ⊢ (↑w).ofLp 0 ^ a * (↑w).ofLp 1 ^ b * (↑w).ofLp 2 ^ (c + 2) = (↑w).ofLp 0 ^ a * (↑w).ofLp 1 ^ b * (↑w).ofLp 2 ^ c - (↑w).ofLp 0 ^ (a + 2) * (↑w).ofLp 1 ^ b * (↑w).ofLp 2 ^ c - (↑w).ofLp 0 ^ a * (↑w).ofLp 1 ^ (b + 2) * (↑w).ofLp 2 ^ c -/ linear_combination w.1 0^a*w.1 1^b*w.1 2^c*s1 w
  let X (k : Fin 3) : C(SS,ℝ) := ⟨fun w => w.1 k,by fun_prop⟩
  let A := (MvPolynomial.aeval (R:=ℝ) X).range
  have d : Dense (A : Set C(SS,ℝ)) := fun f => ContinuousMap.continuousMap_mem_subalgebra_closure_of_separatesPoints A (fun x y n => by
    --> f : C(↑SS, ℝ);  x y : ↑SS;  n : x ≠ y  ⊢ ∃ f ∈ (fun f => ⇑f) '' ↑A, f x ≠ f y
    obtain ⟨k,hk⟩ : ∃ k, x.1 k≠y.1 k := by by_contra! h; /-> h : ∀ (k : Fin 3), (↑x).ofLp k = (↑y).ofLp k  ⊢ False -/ exact n (by ext; /-> i✝ : Fin 3  ⊢ (↑x).ofLp i✝ = (↑y).ofLp i✝ -/ apply h)
    exact ⟨_,⟨X k,⟨.X k,by simp⟩,rfl⟩,hk⟩) f
  refine ((ContinuousMap.toLp_denseRange ℝ sg ℝ (p:=2) (by simp)).dense_image tL.continuous d).mono ?_
  --> ⊢ ⇑(ContinuousMap.toLp 2 sg ℝ) '' ↑A ⊆ ⇑io '' ↑N
  rintro _ ⟨_,⟨p,rfl⟩,rfl⟩
  --> p : MvPolynomial (Fin 3) ℝ
  --> ⊢ (ContinuousMap.toLp 2 sg ℝ) ((MvPolynomial.aeval X).toRingHom p) ∈ ⇑io '' ↑N
  obtain ⟨f,a,b⟩ : MvPolynomial.aeval X p ∈ N.map io0 := by
    induction p using MvPolynomial.induction_on' with
    | monomial u c =>
      --> u : Fin 3 →₀ ℕ;  c : ℝ  ⊢ (MvPolynomial.aeval X) ((MvPolynomial.monomial u) c) ∈ Submodule.map io0 N
      convert Submodule.smul_mem _ c (m (u 2) (u 0) (u 1)) using 1
      --> ⊢ (MvPolynomial.aeval X) ((MvPolynomial.monomial u) c) = c • io0 (mo (u 0) (u 1) (u 2))
      ext w; /-> w : ↑SS  ⊢ ((MvPolynomial.aeval X) ((MvPolynomial.monomial u) c)) w = (c • io0 (mo (u 0) (u 1) (u 2))) w -/ simp [MvPolynomial.aeval_monomial,Fin.prod_univ_three,io0,mo,X]
    --> q : MvPolynomial (Fin 3) ℝ;  a : (MvPolynomial.aeval X) p ∈ Submodule.map io0 N
    --> b : (MvPolynomial.aeval X) q ∈ Submodule.map io0 N
    --> ⊢ (MvPolynomial.aeval X) (p + q) ∈ Submodule.map io0 N
    | add p q a b => rw [map_add]; /-> ⊢ (MvPolynomial.aeval X) p + (MvPolynomial.aeval X) q ∈ Submodule.map io0 N -/ exact add_mem a b
  exact ⟨f,a,congrArg tL b⟩
attribute [irreducible] LL
lemma pyth (n) (v : ℕ → E2) (o : ∀ i j, i≠j → inner ℝ (v i) (v j)=0) (x : E2) : ‖x-∑ i ∈ range n, v i‖^2=‖x‖^2-∑ i ∈ range n, (‖x‖^2-‖x-v i‖^2) := by
  induction n with
  --> ⊢ ‖x - ∑ i ∈ range 0, v i‖ ^ 2 = ‖x‖ ^ 2 - ∑ i ∈ range 0, (‖x‖ ^ 2 - ‖x - v i‖ ^ 2)
  | zero => simp
  | succ n h =>
    --> h : ‖x - ∑ i ∈ range n, v i‖ ^ 2 = ‖x‖ ^ 2 - ∑ i ∈ range n, (‖x‖ ^ 2 - ‖x - v i‖ ^ 2)
    --> ⊢ ‖x - ∑ i ∈ range (n + 1), v i‖ ^ 2 = ‖x‖ ^ 2 - ∑ i ∈ range (n + 1), (‖x‖ ^ 2 - ‖x - v i‖ ^ 2)
    rw [Finset.sum_range_succ,Finset.sum_range_succ,← sub_sub,norm_sub_sq_real,h,inner_sub_left,sum_inner,Finset.sum_eq_zero fun i k => o i n (Finset.mem_range.1 k).ne,norm_sub_sq_real]; /-> ⊢ ‖x‖ ^ 2 - ∑ i ∈ range n, (‖x‖ ^ 2 - ‖x - v i‖ ^ 2) - 2 * (inner ℝ x (v n) - 0) + ‖v n‖ ^ 2 = ‖x‖ ^ 2 - (∑ x_1 ∈ range n, (‖x‖ ^ 2 - ‖x - v x_1‖ ^ 2) + (‖x‖ ^ 2 - (‖x‖ ^ 2 - 2 * inner ℝ x (v n) + ‖v n‖ ^ 2))) -/ ring
lemma sphere : ∃ (P : ℕ → E2 →L[ℝ] E2) (Y : ∀ l, Fin (2*l+1) → E2), (∀ x, ‖x‖^2=∑ l ∈ range 5, ‖P l x‖^2) ∧
    (∀ l<4, ∀ x, (∀ i, inner ℝ (Y l i) x=0) → P l x=0) ∧ ∀ f, ∑ l ∈ range 5, lm l*‖P l (io f)‖^2 ≤ DD f f := by
  obtain ⟨M,a,b,c⟩ := harm
  --> M : ℕ → Submodule ℝ ↥C1;  a : ∀ (l : ℕ), ∃ Y, M l = Submodule.span ℝ (Set.range Y)
  --> b : ∀ (l : ℕ), ∀ y ∈ M l, Lap y (lm l • y);  c : ∀ (d : ℕ), Low d ≤ ⨆ l, M l
  choose Y a using a
  --> Y : (l : ℕ) → Fin (2 * l + 1) → ↥C1;  a : ∀ (l : ℕ), M l = Submodule.span ℝ (Set.range (Y l))
  have fd l : FiniteDimensional ℝ (M l) := a l ▸ FiniteDimensional.span_of_finite ℝ (Set.finite_range _)
  let P l := ((M l).map io).starProjection
  have pm l x : ∃ y ∈ M l, io y=P l x := Submodule.starProjection_apply_mem ((M l).map io) x
  choose y ym ye using pm
  --> y : ℕ → ↥E2 → ↥C1;  ym : ∀ (l : ℕ) (x : ↥E2), y l x ∈ M l
  --> ye : ∀ (l : ℕ) (x : ↥E2), io (y l x) = (P l) x
  have e {l y} (h : y ∈ M l) f : DD y f=lm l*inner ℝ (io y) (io f) := by rw [b l y h,map_smul,real_inner_smul_left]
  have o {i j u v} (p : u ∈ M i) (q : v ∈ M j) (n : i≠j) : inner ℝ (io u) (io v)=0 := by
    have := e p v; rw [DDs,e q,real_inner_comm] at this
    --> this : lm j * inner ℝ (io u) (io v) = lm i * inner ℝ (io u) (io v)
    exact (mul_eq_mul_right_iff.1 this).resolve_left (lmm.injective.ne n.symm)
  have pi l x : inner ℝ x (P l x)=‖P l x‖^2 := by
    have : inner ℝ (x-P l x) (P l x)=0 := Submodule.starProjection_inner_eq_zero x _ (Submodule.starProjection_apply_mem _ x)
    rw [inner_sub_left,real_inner_self_eq_norm_sq] at this; /-> this : inner ℝ x ((P l) x) - ‖(P l) x‖ ^ 2 = 0 -/ linarith
  have py n x : ‖x-∑ i ∈ range n, P i x‖^2=‖x‖^2-∑ i ∈ range n, ‖P i x‖^2 := by
    rw [pyth _ _ fun i j n => by rw [← ye,← ye]; /-> i j : ℕ;  n : i ≠ j  ⊢ inner ℝ (io (y i x)) (io (y j x)) = 0 -/ exact o (ym _ _) (ym _ _) n]
    --> ⊢ ‖x‖ ^ 2 - ∑ i ∈ range n, (‖x‖ ^ 2 - ‖x - (P i) x‖ ^ 2) = ‖x‖ ^ 2 - ∑ i ∈ range n, ‖(P i) x‖ ^ 2
    simp only [norm_sub_sq_real,pi]; congr 1; /-> ⊢ ∑ x_1 ∈ range n, (‖x‖ ^ 2 - (‖x‖ ^ 2 - 2 * ‖(P x_1) x‖ ^ 2 + ‖(P x_1) x‖ ^ 2)) = ∑ i ∈ range n, ‖(P i) x‖ ^ 2 -/ cring
  have be n : ∀ f, ∑ l ∈ range n, lm l*‖P l (io f)‖^2 ≤ DD f f := by
    intro f
    --> f : ↥C1
    let u := ∑ l ∈ range n, y l (io f)
    have s g : DD u g=∑ l ∈ range n, lm l*inner ℝ (io (y l (io f))) (io g) := by
      simp only [← e (ym _ _)]; simp only [DD,u,map_sum,sum_inner]; /-> ⊢ ∑ x, ∑ i ∈ range n, inner ℝ ((LL x) (y i (io f))) ((LL x) g) = ∑ x ∈ range n, ∑ k, inner ℝ ((LL k) (y x (io f))) ((LL k) g) -/ exact sum_comm
    have p : 0 ≤ DD (f-u) (f-u) := sum_nonneg fun _ _ => real_inner_self_nonneg
    have q : DD (f-u) (f-u)=DD f f-2*DD u f+DD u u := by rw [DDs u f]; simp only [DD,map_sub,real_inner_sub_sub_self,Fin.sum_univ_three]; ring
    have r : DD u f=∑ l ∈ range n, lm l*‖P l (io f)‖^2 := by simp only [s,ye,real_inner_comm (io f),pi]
    have t : DD u u=∑ l ∈ range n, lm l*‖P l (io f)‖^2 := by
      rw [s]; refine sum_congr rfl fun l h => ?_
      --> l : ℕ;  h : l ∈ range n  ⊢ lm l * inner ℝ (io (y l (io f))) (io u) = lm l * ‖(P l) (io f)‖ ^ 2
      simp only [u]
      --> ⊢ lm l * inner ℝ (io (y l (io f))) (io (∑ l ∈ range n, y l (io f))) = lm l * ‖(P l) (io f)‖ ^ 2
      rw [map_sum,inner_sum,Finset.sum_eq_single_of_mem l h fun j _ n => o (ym _ _) (ym _ _) n.symm,ye,real_inner_self_eq_norm_sq]
    linarith
  refine ⟨fun l => if l<4 then P l else 1-∑ i ∈ range 4, P i,fun l i => io (Y l i),fun x => ?_,fun l h x k => ?_,fun f => ?_⟩
  --> x : ↥E2
  --> ⊢ ‖x‖ ^ 2 = ∑ l ∈ range 5, ‖((fun l => if l < 4 then P l else 1 - ∑ i ∈ range 4, P i) l) x‖ ^ 2
  · have := py 4 x; simp [Finset.sum_range_succ] at this ⊢; /-> this : ‖x - ((P 0) x + (P 1) x + (P 2) x + (P 3) x)‖ ^ 2 = ‖x‖ ^ 2 - (‖(P 0) x‖ ^ 2 + ‖(P 1) x‖ ^ 2 + ‖(P 2) x‖ ^ 2 + ‖(P 3) x‖ ^ 2)  ⊢ ‖x‖ ^ 2 = ‖(P 0) x‖ ^ 2 + ‖(P 1) x‖ ^ 2 + ‖(P 2) x‖ ^ 2 + ‖(P 3) x‖ ^ 2 + ‖x - ((P 0) x + (P 1) x + (P 2) x + (P 3) x)‖ ^ 2 -/ linarith
  --> l : ℕ;  h : l < 4;  x : ↥E2;  k : ∀ (i : Fin (2 * l + 1)), inner ℝ ((fun l i => io (Y l i)) l i) x = 0
  --> ⊢ ((fun l => if l < 4 then P l else 1 - ∑ i ∈ range 4, P i) l) x = 0
  · simp only [if_pos h]
    --> ⊢ (P l) x = 0
    have : M l ≤ LinearMap.ker ((innerSL ℝ x).toLinearMap ∘ₗ io) := by
      rw [a,Submodule.span_le]; rintro _ ⟨i,rfl⟩; /-> i : Fin (2 * l + 1)  ⊢ Y l i ∈ ↑(↑((innerSL ℝ) x) ∘ₗ io).ker -/ exact (real_inner_comm _ _).trans (k i)
    have : inner ℝ x (io _)=0 := this (ym l x)
    --> this : inner ℝ x (io (y l x)) = 0
    rw [ye,pi] at this; /-> this : ‖(P l) x‖ ^ 2 = 0 -/ simpa using this
  --> f : ↥C1
  --> ⊢ ∑ l ∈ range 5, lm l * ‖((fun l => if l < 4 then P l else 1 - ∑ i ∈ range 4, P i) l) (io f)‖ ^ 2 ≤ DD f f
  have be := fun n => be n f
  --> be : ∀ (n : ℕ), ∑ l ∈ range n, lm l * ‖(P l) (io f)‖ ^ 2 ≤ DD f f
  generalize io f=x at *
  --> x : ↥E2;  be : ∀ (n : ℕ), ∑ l ∈ range n, lm l * ‖(P l) x‖ ^ 2 ≤ DD f f
  --> ⊢ ∑ l ∈ range 5, lm l * ‖((fun l => if l < 4 then P l else 1 - ∑ i ∈ range 4, P i) l) x‖ ^ 2 ≤ DD f f
  have k z : ∑ l ∈ range 4, (lm l-20)*‖P l x‖^2+20*‖x‖^2 ≤ DD f f+20*‖x-z‖^2 := by
    refine (sdense _ c).induction (P:=fun z => _ ≤ DD f f+20*‖x-z‖^2) ?_ (isClosed_le continuous_const (by fun_prop)) z
    --> ⊢ ∀ x_1 ∈ ⇑io '' ↑(⨆ l, M l), … ≤ DD f f + 20 * ‖x - x_1‖ ^ 2
    rintro _ ⟨u,h,rfl⟩
    --> u : ↥C1;  h : u ∈ ↑(⨆ l, M l)
    --> ⊢ ∑ l ∈ range 4, (lm l - 20) * ‖(P l) x‖ ^ 2 + 20 * ‖x‖ ^ 2 ≤ DD f f + 20 * ‖x - io u‖ ^ 2
    obtain ⟨v,hv,rfl⟩ := (Submodule.mem_iSup_iff_exists_finsupp _ _).1 h
    --> v : ℕ →₀ ↥C1;  hv : ∀ (i : ℕ), v i ∈ M i;  h : (v.sum fun _i xi => xi) ∈ ↑(⨆ l, M l)
    --> ⊢ ∑ l ∈ range 4, (lm l - 20) * ‖(P l) x‖ ^ 2 + 20 * ‖x‖ ^ 2 ≤ DD f f + 20 * ‖x - io (v.sum fun _i xi => xi)‖ ^ 2
    obtain ⟨n,hn⟩ := v.support.exists_nat_subset_range
    --> n : ℕ;  hn : v.support ⊆ range n
    rw [Finsupp.sum_of_support_subset v (hn.trans (Finset.range_mono (Nat.le_add_left n 4))) _ (by simp),map_sum,pyth _ _ fun i j => o (hv i) (hv j)]
    --> ⊢ … ≤ DD f f + 20 * (‖x‖ ^ 2 - ∑ i ∈ range (4 + n), (‖x‖ ^ 2 - ‖x - io (v i)‖ ^ 2))
    have p : ∑ i ∈ range (4+n), (‖x‖^2-‖x-io (v i)‖^2) ≤ ∑ i ∈ range (4+n), ‖P i x‖^2 := sum_le_sum fun i _ => by
      --> i : ℕ;  x✝ : i ∈ range (4 + n)  ⊢ ‖x‖ ^ 2 - ‖x - io (v i)‖ ^ 2 ≤ ‖(P i) x‖ ^ 2
      have : inner ℝ (x-P i x) (io (v i))=0 := Submodule.starProjection_inner_eq_zero x _ ⟨_,hv i,rfl⟩
      have s := sq_nonneg ‖P i x-io (v i)‖
      --> s : 0 ≤ ‖(P i) x - io (v i)‖ ^ 2
      rw [inner_sub_left] at this; rw [norm_sub_sq_real] at s ⊢; /-> this : inner ℝ x (io (v i)) - inner ℝ ((P i) x) (io (v i)) = 0;  s : 0 ≤ ‖(P i) x‖ ^ 2 - 2 * inner ℝ ((P i) x) (io (v i)) + ‖io (v i)‖ ^ 2  ⊢ ‖x‖ ^ 2 - (‖x‖ ^ 2 - 2 * inner ℝ x (io (v i)) + ‖io (v i)‖ ^ 2) ≤ ‖(P i) x‖ ^ 2 -/ linarith
    have q : ∑ l ∈ range 4, (lm l-20)*‖P l x‖^2 ≤ ∑ l ∈ range (4+n), (lm l-20)*‖P l x‖^2 := by
      rw [Finset.sum_range_add]; refine le_add_of_nonneg_right (sum_nonneg fun i _ => mul_nonneg ?_ (sq_nonneg _))
      --> i : ℕ;  x✝ : i ∈ range n  ⊢ 0 ≤ lm (4 + i) - 20
      unfold lm; push_cast; /-> ⊢ 0 ≤ (4 + ↑i) * (4 + ↑i + 1) - 20 -/ nlinarith [i.cast_nonneg (α:=ℝ)]
    conv_rhs at q => simp only [sub_mul,sum_sub_distrib,← mul_sum]
    --> q : … ≤ ∑ x_1 ∈ range (4 + n), lm x_1 * ‖(P x_1) x‖ ^ 2 - 20 * ∑ i ∈ range (4 + n), ‖(P i) x‖ ^ 2
    linarith [be (4+n)]
  have k := k x; have := py 4 x
  --> k : ∑ l ∈ range 4, (lm l - 20) * ‖(P l) x‖ ^ 2 + 20 * ‖x‖ ^ 2 ≤ DD f f + 20 * ‖x - x‖ ^ 2
  --> this : ‖x - ∑ i ∈ range 4, (P i) x‖ ^ 2 = ‖x‖ ^ 2 - ∑ i ∈ range 4, ‖(P i) x‖ ^ 2
  simp [Finset.sum_range_succ,lm] at this k ⊢; linarith
/-- Riccati certificate: `G` is the value at the left end of each cell, `K` at the right end. -/
def Ric (v : ℝ → ℝ) (l n m : ℕ) (r G K : ℕ → ℝ) (nd : ℕ → ℕ) := 0 ≤ G n ∧ ∀ i ∈ range n, 0 ≤ r i ∧ r i<r (i+1) ∧
  (∀ b ∈ range 2, let g := (if b=0 then G i else K i); g+r (i+b)*((K i-G i)/(r (i+1)-r i))+g^2+2*r (i+1)^2*v (r i^2) ≤ l*(l+1)) ∧
  (G (i+1) ≤ K i ∨ ∃ j < m, nd j=i+1)
lemma radial {v l n m r G K nd} (h : Ric v l n m r G K nd) (r0 : r 0=0) (rn : 0 ≤ r n) (vc : Continuous v) (va : Antitone v) (vp : ∀ x, 0 ≤ v x)
    (u u' : ℝ → E2) (c : Continuous u') (d : ∀ t, HasDerivAt u (u' t) t) (z : ∀ j < m, u (r (nd j))=0) :
    0 ≤ ∫ t in (0:ℝ)..r n, (t^2*‖u' t‖^2+(lm l-2*t^2*v (t^2))*‖u t‖^2) := by
  have cu : Continuous u := continuous_iff_continuousAt.2 fun t => (d t).continuousAt
  have I : Continuous fun t => t^2*‖u' t‖^2+(lm l-2*t^2*v (t^2))*‖u t‖^2 := by fun_prop
  suffices ∀ i≤n, r i*G i*‖u (r i)‖^2 ≤ ∫ t in (0:ℝ)..r i, (t^2*‖u' t‖^2+(lm l-2*t^2*v (t^2))*‖u t‖^2) from le_trans (by have := h.1; positivity) (this n le_rfl)
  intro i hi
  --> i : ℕ;  hi : i ≤ n
  induction i with
  --> hi : 0 ≤ n  ⊢ r 0 * G 0 * ‖u (r 0)‖ ^ 2 ≤ ∫ (t : ℝ) in 0..r 0, …
  | zero => simp [r0]
  | succ i ih =>
    --> ih : i ≤ n → r i * G i * ‖u (r i)‖ ^ 2 ≤ ∫ (t : ℝ) in 0..r i, t ^ 2 * ‖u' t‖ ^ 2 + (lm l - 2 * t ^ 2 * v (t ^ 2)) * ‖u t‖ ^ 2
    --> hi : i + 1 ≤ n  ⊢ r (i + 1) * G (i + 1) * ‖u (r (i + 1))‖ ^ 2 ≤ ∫ (t : ℝ) in 0..r (i + 1), …
    obtain ⟨a0,ab,q,j⟩ := h.2 i (by simpa using hi)
    --> a0 : 0 ≤ r i;  ab : r i < r (i + 1)
    --> q : ∀ b ∈ range 2, have g := if b = 0 then G i else K i; g + r (i + b) * ((K i - G i) / (r (i + 1) - r i)) + g ^ 2 + 2 * r (i + 1) ^ 2 * v (r i ^ 2) ≤ ↑l * (↑l + 1)
    --> j : G (i + 1) ≤ K i ∨ ∃ j < m, nd j = i + 1
    have q0 := q 0 (by simp); have q1 := q 1 (by simp)
    --> q0 : have g := if 0 = 0 then G i else K i; g + r (i + 0) * ((K i - G i) / (r (i + 1) - r i)) + g ^ 2 + 2 * r (i + 1) ^ 2 * v (r i ^ 2) ≤ ↑l * (↑l + 1)
    --> q1 : have g := if 1 = 0 then G i else K i; g + r (i + 1) * ((K i - G i) / (r (i + 1) - r i)) + g ^ 2 + 2 * r (i + 1) ^ 2 * v (r i ^ 2) ≤ ↑l * (↑l + 1)
    simp at q0 q1
    --> q0 : G i + r i * ((K i - G i) / (r (i + 1) - r i)) + G i ^ 2 + 2 * r (i + 1) ^ 2 * v (r i ^ 2) ≤ ↑l * (↑l + 1)
    --> q1 : K i + … + K i ^ 2 + 2 * r (i + 1) ^ 2 * v (r i ^ 2) ≤ ↑l * (↑l + 1)
    have e : K i=G i+(K i-G i)/(r (i+1)-r i)*(r (i+1)-r i) := by have := (sub_pos.2 ab).ne'; field_simp; /-> this : r (i + 1) - r i ≠ 0  ⊢ K i = G i + (K i - G i) -/ ring
    generalize (K i-G i)/(r (i+1)-r i)=s at *
    --> s : ℝ
    --> q : ∀ b ∈ range 2, have g := if b = 0 then G i else K i; g + r (i + b) * s + g ^ 2 + 2 * r (i + 1) ^ 2 * v (r i ^ 2) ≤ ↑l * (↑l + 1)
    --> q0 : G i + r i * s + G i ^ 2 + 2 * r (i + 1) ^ 2 * v (r i ^ 2) ≤ ↑l * (↑l + 1)
    --> q1 : K i + r (i + 1) * s + K i ^ 2 + 2 * r (i + 1) ^ 2 * v (r i ^ 2) ≤ ↑l * (↑l + 1)
    --> e : K i = G i + s * (r (i + 1) - r i)
    rw [← intervalIntegral.integral_add_adjacent_intervals (b:=r i) (I.intervalIntegrable _ _) (I.intervalIntegrable _ _)]
    --> ⊢ … ≤ (∫ (x : ℝ) in 0..r i, x ^ 2 * ‖u' x‖ ^ 2 + (lm l - 2 * x ^ 2 * v (x ^ 2)) * ‖u x‖ ^ 2) + ∫ (x : ℝ) in r i..r (i + 1), x ^ 2 * ‖u' x‖ ^ 2 + (lm l - 2 * x ^ 2 * v (x ^ 2)) * ‖u x‖ ^ 2
    have D t := ((hasDerivAt_id' t).fun_mul ((((hasDerivAt_id' t).sub_const (r i)).const_mul s).const_add (G i))).fun_mul (d t).norm_sq
    --> D : ∀ (t : ℝ), HasDerivAt (fun i_1 => i_1 * (G i + s * (i_1 - r i)) * ‖u i_1‖ ^ 2) ((1 * (G i + s * (t - r i)) + t * (s * 1)) * ‖u t‖ ^ 2 + t * (G i + s * (t - r i)) * (2 * inner ℝ (u t) (u' t))) t
    have := intervalIntegral.sub_le_integral_of_hasDeriv_right_of_le ab.le (fun t _ => (D t).continuousAt.continuousWithinAt) (fun t _ => (D t).hasDerivWithinAt) I.integrableOn_Icc (by
      --> ⊢ ∀ x ∈ Set.Ioo (r i) (r (i + 1)), (1 * (G i + s * (x - r i)) + x * (s * 1)) * ‖u x‖ ^ 2 + x * (G i + s * (x - r i)) * (2 * inner ℝ (u x) (u' x)) ≤ …
      rintro t ⟨a,b⟩
      --> t : ℝ;  a : r i < t;  b : t < r (i + 1)
      --> ⊢ (1 * (G i + s * (t - r i)) + t * (s * 1)) * ‖u t‖ ^ 2 + t * (G i + s * (t - r i)) * (2 * inner ℝ (u t) (u' t)) ≤ t ^ 2 * ‖u' t‖ ^ 2 + (lm l - 2 * t ^ 2 * v (t ^ 2)) * ‖u t‖ ^ 2
      have t0 := a0.trans a.le
      --> t0 : 0 ≤ t
      have w : t^2*v (t^2) ≤ r (i+1)^2*v (r i^2) := mul_le_mul (by gcongr) (va (by gcongr)) (vp _) (sq_nonneg _)
      have a := sub_pos.2 a; have b := sub_pos.2 b; have ab := sub_pos.2 ab
      --> a : 0 < t - r i;  b : 0 < r (i + 1) - t;  ab : 0 < r (i + 1) - r i
      have k : (G i+s*(t-r i))+t*s+(G i+s*(t-r i))^2+2*t^2*v (t^2) ≤ lm l := by
        refine le_of_mul_le_mul_left ?_ ab
        --> ⊢ (r (i + 1) - r i) * (… + 2 * t ^ 2 * v (t ^ 2)) ≤ (r (i + 1) - r i) * lm l
        rw [e] at q1; unfold lm
        --> q1 : G i + s * (r (i + 1) - r i) + r (i + 1) * s + (G i + s * (r (i + 1) - r i)) ^ 2 + 2 * r (i + 1) ^ 2 * v (r i ^ 2) ≤ ↑l * (↑l + 1)
        --> ⊢ … ≤ (r (i + 1) - r i) * (↑l * (↑l + 1))
        linear_combination (r (i+1)-t)*q0+(t-r i)*q1+2*(r (i+1)-r i)*w+(t-r i)*(r (i+1)-t)*(r (i+1)-r i)*sq_nonneg s
      generalize G i+s*(t-r i)=g at *
      --> g : ℝ;  k : g + t * s + g ^ 2 + 2 * t ^ 2 * v (t ^ 2) ≤ lm l
      --> ⊢ (1 * g + t * (s * 1)) * ‖u t‖ ^ 2 + t * g * (2 * inner ℝ (u t) (u' t)) ≤ …
      have := real_inner_self_nonneg (x:=g•u t-t•u' t)
      --> this : 0 ≤ inner ℝ (g • u t - t • u' t) (g • u t - t • u' t)
      rw [real_inner_sub_sub_self] at this
      --> this : 0 ≤ inner ℝ (g • u t) (g • u t) - 2 * inner ℝ (g • u t) (t • u' t) + inner ℝ (t • u' t) (t • u' t)
      simp only [real_inner_smul_left,real_inner_smul_right] at this
      --> this : 0 ≤ g * (g * inner ℝ (u t) (u t)) - 2 * (t * (g * inner ℝ (u t) (u' t))) + t * (t * inner ℝ (u' t) (u' t))
      simp only [real_inner_self_eq_norm_sq] at this
      --> this : 0 ≤ g * (g * ‖u t‖ ^ 2) - 2 * (t * (g * inner ℝ (u t) (u' t))) + t * (t * ‖u' t‖ ^ 2)
      linear_combination this+‖u t‖^2*k)
    --> this : r (i + 1) * (G i + s * (r (i + 1) - r i)) * ‖u (r (i + 1))‖ ^ 2 - r i * (G i + s * (r i - r i)) * ‖u (r i)‖ ^ 2 ≤ ∫ (y : ℝ) in r i..r (i + 1), y ^ 2 * ‖u' y‖ ^ 2 + (lm l - 2 * y ^ 2 * v (y ^ 2)) * ‖u y‖ ^ 2
    rw [← e] at this
    --> this : r (i + 1) * K i * ‖u (r (i + 1))‖ ^ 2 - … ≤ …
    have k : r (i+1)*G (i+1)*‖u (r (i+1))‖^2 ≤ r (i+1)*K i*‖u (r (i+1))‖^2 := by
      rcases j with j|⟨j,a,b⟩
      --> j : G (i + 1) ≤ K i
      · gcongr; /-> ⊢ 0 ≤ r (i + 1) -/ linarith
      --> j : ℕ;  a : j < m;  b : nd j = i + 1
      · simp [← b,z j a]
    linarith [ih (by omega)]
lemma count (Q : Pot) {e h : ℝ} (e0 : 0<e) {n r} {m : ℕ → ℕ} {G K : ℕ → ℕ → ℝ} {nd : ℕ → ℕ → ℕ} (R : ∀ l ∈ range 5, Ric (fun d => Q.f d/e) l n (m l) r (G l) (K l) (nd l))
    (m4 : m 4=0) (r0 : r 0=0) (rn : 0 < r n) (tl : ∀ d, r n^2 ≤ d → Q.f d ≤ h*d⁻¹) (h0 : 0≤h) :
    ∃ F : HS →ₗ[ℝ] ((Σ l : Fin 4, Fin (m l)×Fin (2*l.1+1)) → ℝ), ∀ f, F f=0 → Q.V 0 f f ≤ (e+8*h)*TT f f := by
  obtain ⟨P,Y,a,b,c⟩ := sphere
  --> P : ℕ → ↥E2 →L[ℝ] ↥E2;  Y : (l : ℕ) → Fin (2 * l + 1) → ↥E2
  --> a : ∀ (x : ↥E2), ‖x‖ ^ 2 = ∑ l ∈ range 5, ‖(P l) x‖ ^ 2
  --> b : ∀ l < 4, ∀ (x : ↥E2), (∀ (i : Fin (2 * l + 1)), inner ℝ (Y l i) x = 0) → (P l) x = 0
  --> c : ∀ (f : ↥C1), ∑ l ∈ range 5, lm l * ‖(P l) (io f)‖ ^ 2 ≤ DD f f
  let sc (t : ℝ) : HS →ₗ[ℝ] C1 := ⟨⟨fun f => ⟨fun x => f.1 (t•x),(h1 f).comp (by fun_prop)⟩,fun _ _ => rfl⟩,fun _ _ => rfl⟩
  refine ⟨LinearMap.pi fun i => (innerSL ℝ (Y i.1 i.2.2)).toLinearMap ∘ₗ io ∘ₗ sc (r (nd i.1 i.2.1)),fun f z => ?_⟩
  --> f : ↥HS
  --> z : (LinearMap.pi fun i => ↑((innerSL ℝ) (Y (↑i.fst) i.snd.2)) ∘ₗ io ∘ₗ sc (r (nd ↑i.fst ↑i.snd.1))) f = 0
  let D : C(ℝ×SS,ℝ) := ⟨fun p => p.2.1 0*pd 0 f.1 (p.1•p.2.1)+p.2.1 1*pd 1 f.1 (p.1•p.2.1)+p.2.1 2*pd 2 f.1 (p.1•p.2.1),by fun_prop⟩
  let u t := io (sc t f)
  let u' t := tL (D.curry t)
  have d : ∀ t, HasDerivAt u (u' t) t := curve ⟨fun p => f.1 (p.1•p.2.1),by fun_prop⟩ D fun t w =>
    ((df (h1 f) _).hasFDerivAt.comp_hasDerivAt t ((hasDerivAt_id' t).smul_const w.1)).congr_deriv (by rw [one_smul,fdx]; /-> t : ℝ;  w : ↑SS  ⊢ (↑w).ofLp 0 * pd 0 (↑f) (t • ↑w) + (↑w).ofLp 1 * pd 1 (↑f) (t • ↑w) + (↑w).ofLp 2 * pd 2 (↑f) (t • ↑w) = D (t, w) -/ rfl)
  have cu : Continuous u := continuous_iff_continuousAt.2 fun t => (d t).continuousAt
  have cu' : Continuous u' := tL.continuous.comp D.curry.continuous
  have S := sum_nonneg fun l k => radial (R l k) r0 rn.le (by fun_prop) (fun a b k => div_le_div_of_nonneg_right (Q.a k) e0.le) (fun x => div_nonneg (Q.p x) e0.le)
    (fun t => P l (u t)) (fun t => P l (u' t)) (by fun_prop) (fun t => (P l).hasFDerivAt.comp_hasDerivAt t (d t)) fun j hj =>
      have l4 : l<4 := by simp at k; /-> k : l < 5 -/ grind
      b l l4 _ fun i => congrFun z ⟨⟨l,l4⟩,⟨j,hj⟩,i⟩
  --> S : 0 ≤ ∑ i ∈ range 5, ∫ (t : ℝ) in 0..r n, t ^ 2 * ‖(P i) (u' t)‖ ^ 2 + (lm i - 2 * t ^ 2 * (Q.f (t ^ 2) / e)) * ‖(P i) (u t)‖ ^ 2
  rw [← intervalIntegral.integral_finset_sum fun _ _ => Continuous.intervalIntegrable (by fun_prop) _ _] at S
  --> S : 0 ≤ ∫ (x : ℝ) in 0..r n, ∑ i ∈ range 5, (x ^ 2 * ‖(P i) (u' x)‖ ^ 2 + (lm i - 2 * x ^ 2 * (Q.f (x ^ 2) / e)) * ‖(P i) (u x)‖ ^ 2)
  let g : Fn := fun x => 2*((∑ k, pd k f.1 x*pd k f.1 x)/2)-2/e*(Q.f (ds x 0)*(f.1 x*f.1 x))
  have gi : HI volume g _ := ((hT f f).mul 2).sub ((hV (Q.b 0) f f).mul (2/e))
  --> gi : HI volume g (2 * (TT f) f - 2 / e * ((VV ⋯) f) f)
  have gc : Continuous g := by unfold g; /-> ⊢ Continuous fun x => 2 * ((∑ k, pd k (↑f) x * pd k (↑f) x) / 2) - 2 / e * (Q.f (ds x 0) * (↑f x * ↑f x)) -/ fun_prop
  have B : 0 ≤ ∫ x in Metric.closedBall 0 (r n), g x := by
    rw [polar gc rn.le]
    --> ⊢ 0 ≤ ∫ (r : ℝ) in 0..r n, r ^ 2 * ∫ (w : ↑SS), g (r • ↑w) ∂sg
    have : Continuous fun t : ℝ => ∫ w, g (t•w.1) ∂sg := by
      simpa using continuous_parametric_integral_of_continuous (μ:=sg) (f:=fun (t:ℝ) w => g (t•w.1)) (by unfold Function.uncurry; fun_prop) isCompact_univ
    refine S.trans (intervalIntegral.integral_mono rn.le (Continuous.intervalIntegrable (by fun_prop) _ _) (((continuous_pow 2).mul this).intervalIntegrable _ _) fun t => ?_)
    --> t : ℝ
    --> ⊢ ∑ i ∈ range 5, (t ^ 2 * ‖(P i) (u' t)‖ ^ 2 + (lm i - 2 * t ^ 2 * (Q.f (t ^ 2) / e)) * ‖(P i) (u t)‖ ^ 2) ≤ t ^ 2 * ∫ (w : ↑SS), g (t • ↑w) ∂sg
    have p k x : pd k (sc t f).1 x=t*pd k f.1 (t•x) := by simp [sc,pd,fderiv_comp_smul]
    have := ((((tLi (D.curry t) (D.curry t)).mul (t^2)).add (DDi (sc t f) (sc t f))).sub ((ioi (sc t f) (sc t f)).mul (2*t^2*(Q.f (t^2)/e)))).eq ((hi (si (f:=fun w => g (t•w.1)) (by fun_prop))).mul (t^2)) fun w => by
      --> w : ↑SS
      --> ⊢ t ^ 2 * ((D.curry t) w * (D.curry t) w) + ∑ k, Lo k ↑((sc t) f) ↑w * Lo k ↑((sc t) f) ↑w - 2 * t ^ 2 * (Q.f (t ^ 2) / e) * (↑((sc t) f) ↑w * ↑((sc t) f) ↑w) = t ^ 2 * g (t • ↑w)
      simp only [Lo,p,g,Fin.sum_univ_three]
      simp [D,sc,dsn,norm_smul]
      linear_combination t^2*(pd 0 f.1 (t•w.1)^2+pd 1 f.1 (t•w.1)^2+pd 2 f.1 (t•w.1)^2)*s1 w
    --> this : t ^ 2 * inner ℝ (tL (D.curry t)) (tL (D.curry t)) + DD ((sc t) f) ((sc t) f) - 2 * t ^ 2 * (Q.f (t ^ 2) / e) * inner ℝ (io ((sc t) f)) (io ((sc t) f)) = t ^ 2 * ∫ (x : ↑SS), g (t • ↑x) ∂sg
    simp only [real_inner_self_eq_norm_sq] at this
    --> this : t ^ 2 * ‖tL (D.curry t)‖ ^ 2 + DD ((sc t) f) ((sc t) f) - 2 * t ^ 2 * (Q.f (t ^ 2) / e) * ‖io ((sc t) f)‖ ^ 2 = t ^ 2 * ∫ (x : ↑SS), g (t • ↑x) ∂sg
    simp only [sub_mul,sum_add_distrib,sum_sub_distrib,← mul_sum,← a,u,u']
    --> ⊢ t ^ 2 * ‖tL (D.curry t)‖ ^ 2 + (∑ x ∈ range 5, lm x * ‖(P x) (io ((sc t) f))‖ ^ 2 - 2 * t ^ 2 * (Q.f (t ^ 2) / e) * ‖io ((sc t) f)‖ ^ 2) ≤ t ^ 2 * ∫ (w : ↑SS), g (t • ↑w) ∂sg
    linarith [c (sc t f)]
  rw [← integral_indicator measurableSet_closedBall] at B
  --> B : 0 ≤ ∫ (x : Space), (Metric.closedBall 0 (r n)).indicator g x
  have := B.trans ((hi (gi.1.indicator measurableSet_closedBall)).le (gi.add ((hi (hardy f 0).1).mul (2/e*h))) fun x => by
    --> x : Space
    --> ⊢ (Metric.closedBall 0 (r n)).indicator g x ≤ g x + 2 / e * h * ((ds x 0)⁻¹ * (↑f x * ↑f x))
    have := ds0 x 0
    --> this : 0 ≤ ds x 0
    by_cases k : x ∈ Metric.closedBall 0 (r n)
    --> k : x ∈ Metric.closedBall 0 (r n)
    · rw [Set.indicator_of_mem k,← sq]; /-> ⊢ g x ≤ g x + 2 / e * h * ((ds x 0)⁻¹ * ↑f x ^ 2) -/ exact le_add_of_nonneg_right (by positivity)
    --> k : x ∉ Metric.closedBall 0 (r n)
    rw [Set.indicator_of_notMem k]
    --> ⊢ 0 ≤ g x + 2 / e * h * ((ds x 0)⁻¹ * (↑f x * ↑f x))
    have t := tl (ds x 0) (by simp at k; rw [dsn,sub_zero]; /-> k : r n < ‖x‖  ⊢ r n ^ 2 ≤ ‖x‖ ^ 2 -/ gcongr)
    --> t : Q.f (ds x 0) ≤ h * (ds x 0)⁻¹
    have p : 0 ≤ ∑ k, pd k f.1 x*pd k f.1 x := sum_nonneg fun _ _ => mul_self_nonneg _
    simp only [g]; /-> ⊢ 0 ≤ 2 * ((∑ k, pd k (↑f) x * pd k (↑f) x) / 2) - 2 / e * (Q.f (ds x 0) * (↑f x * ↑f x)) + … -/ linear_combination p+2/e*f.1 x^2*t)
  --> this : 0 ≤ 2 * (TT f) f - 2 / e * ((VV ⋯) f) f + 2 / e * h * ∫ (x : Space), (ds x 0)⁻¹ * (↑f x * ↑f x)
  have k := (hardy f 0).2
  --> k : ∫ (x : Space), (ds x 0)⁻¹ * (↑f x * ↑f x) ≤ 8 * (TT f) f
  unfold Pot.V
  --> ⊢ ((VV ⋯) f) f ≤ (e + 8 * h) * (TT f) f
  generalize (∫ x, (ds x 0)⁻¹*(f.1 x*f.1 x))=I at *
  --> I : ℝ;  this : 0 ≤ 2 * (TT f) f - 2 / e * ((VV ⋯) f) f + 2 / e * h * I;  k : I ≤ 8 * (TT f) f
  field_simp at this; /-> this : 0 * e ≤ 2 * ((TT f) f * e - ((VV ⋯) f) f + h * I) -/ nlinarith
lemma Pot.tail (Q : Pot) {a d : ℝ} (a0 : 0<a) (h : ∀ k ∈ range Q.n, Q.s k ≤ a) (l : a≤d) : Q.f d ≤ Q.f a*a*d⁻¹ := by
  rw [le_mul_inv_iff₀ (a0.trans_le l)]; simp only [Pot.f,sum_mul]
  --> ⊢ ∑ i ∈ range Q.n, Q.c i * gn (Q.s i) d * d ≤ ∑ i ∈ range Q.n, Q.c i * gn (Q.s i) a * a
  refine sum_le_sum fun k m => ?_
  --> k : ℕ;  m : k ∈ range Q.n  ⊢ Q.c k * gn (Q.s k) d * d ≤ Q.c k * gn (Q.s k) a * a
  have := Q.hc k; have := Q.hs k; have := gnp (Q.s k) d; have := sub_nonneg.2 l
  --> this✝² : 0 ≤ Q.c k;  this✝¹ : 0 < Q.s k;  this✝ : 0 ≤ gn (Q.s k) d;  this : 0 ≤ d - a
  have := (one_le_div (Q.hs k)).2 (h k m)
  --> this : 1 ≤ a / Q.s k
  linear_combination Q.c k*a*gnt (Q.s k) d a+Q.c k*gn (Q.s k) d*(d-a)*this
end
section
def CS (f : Fn) := ContDiff ℝ 1 f ∧ HasCompactSupport f
def Cert (F : (Fn) → ℝ) (τ : ℝ) := ∃ (ι : Type) (_ : Fintype ι) (d : ι → Fn), (∀ i, Continuous (d i) ∧ Sq (d i)) ∧ ∑ i, ∫ x, d i x^2 ≤ τ ∧ ∀ f, CS f → 0 ≤ F f+∑ i, (∫ x, d i x*f x)^2
lemma Cert.mono {F G a b} (h : Cert F a) (l : a≤b) (k : ∀ f, CS f → F f ≤ G f) : Cert G b := by
  obtain ⟨ι,I,d,p,q,r⟩ := h
  --> ι : Type;  I : Fintype ι;  d : ι → Space → ℝ;  p : ∀ (i : ι), Continuous (d i) ∧ Sq (d i)
  --> q : ∑ i, ∫ (x : Space), d i x ^ 2 ≤ a
  --> r : ∀ (f : Space → ℝ), CS f → 0 ≤ F f + ∑ i, (∫ (x : Space), d i x * f x) ^ 2
  exact ⟨ι,I,d,p,q.trans l,fun f c => by linarith [r f c,k f c]⟩
lemma Cert.add {F G a b} (h : Cert F a) (k : Cert G b) : Cert (fun f => F f+G f) (a+b) := by
  obtain ⟨ι,I,d,p,q,r⟩ := h; obtain ⟨κ,K,e,p',q',r'⟩ := k
  --> ι : Type;  I : Fintype ι;  d : ι → Space → ℝ;  p : ∀ (i : ι), Continuous (d i) ∧ Sq (d i)
  --> q : ∑ i, ∫ (x : Space), d i x ^ 2 ≤ a
  --> r : ∀ (f : Space → ℝ), CS f → 0 ≤ F f + ∑ i, (∫ (x : Space), d i x * f x) ^ 2;  κ : Type
  --> K : Fintype κ;  e : κ → Space → ℝ;  p' : ∀ (i : κ), Continuous (e i) ∧ Sq (e i)
  --> q' : ∑ i, ∫ (x : Space), e i x ^ 2 ≤ b
  --> r' : ∀ (f : Space → ℝ), CS f → 0 ≤ G f + ∑ i, (∫ (x : Space), e i x * f x) ^ 2
  exact ⟨ι⊕κ,inferInstance,Sum.elim d e,Sum.forall.2 ⟨p,p'⟩,by simp; linarith,fun f c => by simp; /-> f : Space → ℝ;  c : CS f  ⊢ 0 ≤ F f + G f + (∑ a₁, (∫ (x : Space), d a₁ x * f x) ^ 2 + ∑ a₂, (∫ (x : Space), e a₂ x * f x) ^ 2) -/ linarith [r f c,r' f c]⟩
lemma Cert.mul {F a} (h : Cert F a) {c : ℝ} (k : 0≤c) : Cert (fun f => c*F f) (c*a) := by
  obtain ⟨ι,I,d,p,q,r⟩ := h
  --> ι : Type;  I : Fintype ι;  d : ι → Space → ℝ;  p : ∀ (i : ι), Continuous (d i) ∧ Sq (d i)
  --> q : ∑ i, ∫ (x : Space), d i x ^ 2 ≤ a
  --> r : ∀ (f : Space → ℝ), CS f → 0 ≤ F f + ∑ i, (∫ (x : Space), d i x * f x) ^ 2
  refine ⟨ι,I,fun i x => √c*d i x,fun i => ⟨continuous_const.mul (p i).1,(p i).2.const_mul _⟩,?_,fun f h => ?_⟩ <;>
    simp only [mul_assoc,mul_pow,integral_const_mul,sq_sqrt k,← mul_sum]
  --> ⊢ c * ∑ i, ∫ (a : Space), d i a ^ 2 ≤ c * a
  · gcongr
  --> f : Space → ℝ;  h : CS f  ⊢ 0 ≤ c * F f + c * ∑ i, (∫ (a : Space), d i a * f a) ^ 2
  · nlinarith [r f h]
lemma Cert.cut {F a} (h : Cert F a) {m : Fn} (c : ContDiff ℝ 1 m) (b : ∀ x, |m x| ≤ 1) : Cert (fun f => F fun x => m x*f x) a := by
  obtain ⟨ι,I,d,p,q,r⟩ := h
  --> ι : Type;  I : Fintype ι;  d : ι → Space → ℝ;  p : ∀ (i : ι), Continuous (d i) ∧ Sq (d i)
  --> q : ∑ i, ∫ (x : Space), d i x ^ 2 ≤ a
  --> r : ∀ (f : Space → ℝ), CS f → 0 ≤ F f + ∑ i, (∫ (x : Space), d i x * f x) ^ 2
  have s i := Bd.sq ⟨c.continuous,1,b⟩ (p i).2
  --> s : ∀ (i : ι), Sq fun x => m x * d i x
  refine ⟨ι,I,fun i x => m x*d i x,fun i => ⟨c.continuous.mul (p i).1,s i⟩,le_trans (sum_le_sum fun i _ => integral_mono (s i).integrable_sq (p i).2.integrable_sq fun x => ?_) q,fun f h => ?_⟩
  --> i : ι;  x✝ : i ∈ Finset.univ;  x : Space  ⊢ (fun i x => m x * d i x) i x ^ 2 ≤ d i x ^ 2
  · linear_combination d i x^2*(sq_le_one_iff_abs_le_one _).2 (b x)
  --> f : Space → ℝ;  h : CS f
  --> ⊢ 0 ≤ (fun f => F fun x => m x * f x) f + ∑ i, (∫ (x : Space), (fun i x => m x * d i x) i x * f x) ^ 2
  · simpa only [mul_assoc,mul_left_comm] using r (fun x => m x*f x) ⟨c.mul h.1,h.2.mul_left⟩
lemma Cert.map {F a} (h : Cert F a) (U : Space ≃ₜ Space) (c : ContDiff ℝ 1 U.symm) {J : ℝ} (j : 0≤J)
    (e : ∀ g : Fn, ∫ x, g x=J*∫ x, g (U x)) (ii : ∀ g : Fn, Integrable g → Integrable fun x => g (U x)) : Cert (fun f => F fun x => f (U.symm x)) (J*a) := by
  obtain ⟨ι,I,d,p,q,r⟩ := h
  --> ι : Type;  I : Fintype ι;  d : ι → Space → ℝ;  p : ∀ (i : ι), Continuous (d i) ∧ Sq (d i)
  --> q : ∑ i, ∫ (x : Space), d i x ^ 2 ≤ a
  --> r : ∀ (f : Space → ℝ), CS f → 0 ≤ F f + ∑ i, (∫ (x : Space), d i x * f x) ^ 2
  have cc i := (p i).1.comp' U.continuous
  --> cc : ∀ (i : ι), Continuous fun x => d i (U x)
  refine ⟨ι,I,fun i x => J*d i (U x),fun i => ⟨continuous_const.mul (cc i),((memLp_two_iff_integrable_sq (cc i).aestronglyMeasurable).2 (ii _ (p i).2.integrable_sq)).const_mul _⟩,?_,fun f h => ?_⟩
  --> ⊢ ∑ i, ∫ (x : Space), (fun i x => J * d i (U x)) i x ^ 2 ≤ J * a
  · refine le_of_eq_of_le ?_ (mul_le_mul_of_nonneg_left q j)
    --> ⊢ ∑ i, ∫ (x : Space), (fun i x => J * d i (U x)) i x ^ 2 = J * ∑ i, ∫ (x : Space), d i x ^ 2
    rw [mul_sum]; refine sum_congr rfl fun i _ => ?_
    --> i : ι;  x✝ : i ∈ Finset.univ
    --> ⊢ ∫ (x : Space), (fun i x => J * d i (U x)) i x ^ 2 = J * ∫ (x : Space), d i x ^ 2
    rw [e fun x => d i x^2]; simp only [mul_pow,integral_const_mul]; /-> ⊢ J ^ 2 * ∫ (a : Space), d i (U a) ^ 2 = J * (J * ∫ (x : Space), d i (U x) ^ 2) -/ ring
  --> f : Space → ℝ;  h : CS f
  --> ⊢ 0 ≤ (fun f => F fun x => f (U.symm x)) f + ∑ i, (∫ (x : Space), (fun i x => J * d i (U x)) i x * f x) ^ 2
  · refine (r (fun x => f (U.symm x)) ⟨h.1.comp c,h.2.comp_homeomorph U.symm⟩).trans_eq ?_
    --> ⊢ (F fun x => f (U.symm x)) + ∑ i, (∫ (x : Space), d i x * f (U.symm x)) ^ 2 = …
    congr 2; ext i; rw [e]; /-> i : ι  ⊢ (J * ∫ (x : Space), d i (U x) * f (U.symm (U x))) ^ 2 = … -/ simp [mul_assoc,integral_const_mul]
def den (a : Fin 3 → ℝ) (w f : Fn) (x : Space) := (∑ k, a k*pd k f x^2)/2-w x*f x^2
def Fm (a : Fin 3 → ℝ) (w f : Fn) := ∫ x, den a w f x
lemma CS.i {f} (h : CS f) {g : Fn} (c : Continuous g) (z : ∀ x, f x=0 → (∀ k, pd k f x=0) → g x=0) : Integrable g :=
  c.integrable_of_hasCompactSupport (.intro h.2 fun x k => z x (image_eq_zero_of_notMem_tsupport k) fun _ => by simp [pd,fderiv_of_notMem_tsupport ℝ k])
lemma CS.d {f} (h : CS f) (a) {w} (c : Continuous w) : HI volume (den a w f) (Fm a w f) :=
  hi (h.i (by have := cpd h.1; have := h.1.continuous; unfold den; fun_prop) fun x a b => by simp [den,a,b])
abbrev QQ (a : ℝ) (w : Fn) (τ : ℝ) := Cert (Fm (fun _ => a) w) τ
lemma Cert.le {a b v w s t} (h : Cert (Fm a v) s) (cv : Continuous v) (cw : Continuous w) (l : ∀ k, a k≤b k) (m : ∀ x, w x≤v x) (n : s≤t) : Cert (Fm b w) t :=
  h.mono n fun f c => (c.d a cv).le (c.d b cw) fun x => by unfold den; gcongr; /-> k : Fin 3;  a✝ : k ∈ Finset.univ  ⊢ a k ≤ b k -/ exacts [l _,m _]
lemma pars (U : Space ≃ₗᵢ[ℝ] Space) (l : Space →L[ℝ] ℝ) : ∑ k, l (U (ee k))^2=∑ k, l (ee k)^2 := by
  have b := EuclideanSpace.basisFun (Fin 3) ℝ
  simpa [ee] using (((EuclideanSpace.basisFun (Fin 3) ℝ).map U).norm_dual l).symm.trans ((EuclideanSpace.basisFun (Fin 3) ℝ).norm_dual l)
lemma simil {a w τ} (h : QQ a w τ) (U : Space ≃ₗᵢ[ℝ] Space) {c : ℝ} (c0 : 0<c) (b : Space) : QQ (a/c^2) (fun x => w (c•U x+b)) τ := by
  let V : Space ≃ₜ Space := ⟨⟨fun x => c•U x+b,fun x => c⁻¹•U.symm (x-b),fun x => by simp [c0.ne'],fun x => by simp [c0.ne']⟩,by fun_prop,by fun_prop⟩
  have e (g : Fn) : ∫ x, g x=c^3*∫ x, g (V x) := by
    change _=_*∫ x, g (c•U x+b)
    --> ⊢ ∫ (x : Space), g x = c ^ 3 * ∫ (x : Space), g (c • U x + b)
    rw [U.measurePreserving.integral_comp U.toHomeomorph.measurableEmbedding (fun x => g (c•x+b)),Measure.integral_comp_smul volume (fun x => g (x+b)),integral_add_right_eq_self]
    --> ⊢ ∫ (x : Space), g x = c ^ 3 * |(c ^ Module.finrank ℝ Space)⁻¹| • ∫ (x : Space), g x
    simp [abs_of_pos c0,c0.ne']
  refine ((h.map V ((U.symm.contDiff.comp (contDiff_id.sub contDiff_const)).const_smul c⁻¹) (by positivity) e fun g i => U.measurePreserving.integrable_comp_of_integrable ((i.comp_add_right b).comp_smul c0.ne')).mul (c:=(c^3)⁻¹) (by positivity)).mono (by simp [c0.ne']) fun f k => le_of_eq ?_
  --> f : Space → ℝ;  k : CS f
  --> ⊢ ((c ^ 3)⁻¹ * Fm (fun x => a) w fun x => f (V.symm x)) = Fm (fun x => a / c ^ 2) (fun x => w (c • U x + b)) f
  rw [Fm,e,inv_mul_cancel_left₀ (by positivity),Fm]; congr 1; ext x
  --> x : Space
  --> ⊢ den (fun x => a) w (fun x => f (V.symm x)) (V x) = den (fun x => a / c ^ 2) (fun x => w (c • U x + b)) f x
  have p j : pd j (fun x => f (V.symm x)) (V x)=c⁻¹*fderiv ℝ f x (U.symm (ee j)) := by
    have d : HasFDerivAt V.symm _ (V x) := (U.symm.hasFDerivAt.comp _ (hasFDerivAt_sub_const b)).const_smul c⁻¹
    --> d : HasFDerivAt (⇑V.symm) (c⁻¹ • ↑↑U.symm ∘SL ContinuousLinearMap.id ℝ Space) (V x)
    refine (congrArg (· (ee j)) ((df k.1 _).hasFDerivAt.comp _ d).fderiv).trans ?_
    --> ⊢ (fderiv ℝ f (V.symm (V x)) ∘SL (c⁻¹ • ↑↑U.symm ∘SL ContinuousLinearMap.id ℝ Space)) (ee j) = …
    simp
  simp only [den,p,mul_pow,← mul_sum,pars,V.symm_apply_apply]
  --> ⊢ a * (c⁻¹ ^ 2 * ∑ k, (fderiv ℝ f x) (ee k) ^ 2) / 2 - w (V x) * f x ^ 2 = (a / c ^ 2 * ∑ i, pd i f x ^ 2) / 2 - w (c • U x + b) * f x ^ 2
  congr 1; unfold pd; /-> ⊢ a * (c⁻¹ ^ 2 * ∑ k, (fderiv ℝ f x) (ee k) ^ 2) / 2 = (a / c ^ 2 * ∑ i, (fderiv ℝ f x) (ee i) ^ 2) / 2 -/ ring
lemma aniso {a a2 w τ} (h : Cert (Fm a w) τ) (cw : Continuous w) (U : Space ≃ₗᵢ[ℝ] Space) {c : ℝ} (c0 : 0<c) (b : Space) (H : ∀ l : Space →L[ℝ] ℝ, ∑ k, a k*(c⁻¹*l (U.symm (ee k)))^2 ≤ ∑ k, a2 k*l (ee k)^2) : Cert (Fm a2 fun x => w (c•U x+b)) τ := by
  let V : Space ≃ₜ Space := ⟨⟨fun x => c•U x+b,fun x => c⁻¹•U.symm (x-b),fun x => by simp [c0.ne'],fun x => by simp [c0.ne']⟩,by fun_prop,by fun_prop⟩
  have e (g : Fn) : ∫ x, g x=c^3*∫ x, g (V x) := by
    change _=_*∫ x, g (c•U x+b)
    --> ⊢ ∫ (x : Space), g x = c ^ 3 * ∫ (x : Space), g (c • U x + b)
    rw [U.measurePreserving.integral_comp U.toHomeomorph.measurableEmbedding (fun x => g (c•x+b)),Measure.integral_comp_smul volume (fun x => g (x+b)),integral_add_right_eq_self]
    --> ⊢ ∫ (x : Space), g x = c ^ 3 * |(c ^ Module.finrank ℝ Space)⁻¹| • ∫ (x : Space), g x
    simp [abs_of_pos c0,c0.ne']
  refine ((h.map V ((U.symm.contDiff.comp (contDiff_id.sub contDiff_const)).const_smul c⁻¹) (by positivity) e fun g i => U.measurePreserving.integrable_comp_of_integrable ((i.comp_add_right b).comp_smul c0.ne')).mul (c:=(c^3)⁻¹) (by positivity)).mono (by simp [c0.ne']) fun f k => ?_
  --> f : Space → ℝ;  k : CS f
  --> ⊢ ((c ^ 3)⁻¹ * Fm a w fun x => f (V.symm x)) ≤ Fm a2 (fun x => w (c • U x + b)) f
  rw [Fm,e,inv_mul_cancel_left₀ (by positivity)  ]
  --> ⊢ ∫ (x : Space), den a w (fun x => f (V.symm x)) (V x) ≤ Fm a2 (fun x => w (c • U x + b)) f
  have cs : CS fun x => f (V.symm x) := ⟨k.1.comp ((U.symm.contDiff.comp (contDiff_id.sub contDiff_const)).const_smul c⁻¹),k.2.comp_homeomorph V.symm⟩
  have ii (g : Fn) (i : Integrable g) : Integrable fun x => g (V x) := U.measurePreserving.integrable_comp_of_integrable (g:=fun x => g (c•x+b)) ((i.comp_add_right b).comp_smul c0.ne')
  refine (hi (ii _ (cs.d a cw).1)).le (k.d _ (by fun_prop)) fun x => ?_
  --> x : Space  ⊢ den a w (fun x => f (V.symm x)) (V x) ≤ den a2 (fun x => w (c • U x + b)) f x
  have p j : pd j (fun x => f (V.symm x)) (V x)=c⁻¹*fderiv ℝ f x (U.symm (ee j)) := by
    have d : HasFDerivAt V.symm _ (V x) := (U.symm.hasFDerivAt.comp _ (hasFDerivAt_sub_const b)).const_smul c⁻¹
    --> d : HasFDerivAt (⇑V.symm) (c⁻¹ • ↑↑U.symm ∘SL ContinuousLinearMap.id ℝ Space) (V x)
    refine (congrArg (· (ee j)) ((df k.1 _).hasFDerivAt.comp _ d).fderiv).trans ?_
    --> ⊢ (fderiv ℝ f (V.symm (V x)) ∘SL (c⁻¹ • ↑↑U.symm ∘SL ContinuousLinearMap.id ℝ Space)) (ee j) = …
    simp
  simp only [den,p,V.symm_apply_apply]
  --> ⊢ (∑ x_1, a x_1 * (c⁻¹ * (fderiv ℝ f x) (U.symm (ee x_1))) ^ 2) / 2 - w (V x) * f x ^ 2 ≤ (∑ k, a2 k * pd k f x ^ 2) / 2 - w (c • U x + b) * f x ^ 2
  exact sub_le_sub_right (div_le_div_of_nonneg_right (H _) zero_le_two) _
def shr (i j : Fin 3) (g : ℝ → ℝ) (t : ℝ) (x : Space) := x+(t*g (x j))•ee i
lemma shear {i j : Fin 3} (n : j≠i) {g : ℝ → ℝ} (c : ContDiff ℝ 1 g) (t : ℝ) {a w τ} (h : Cert (Fm a w) τ) :
    Cert (fun f => ∫ x, ((∑ k, a k*(pd k f x-t*deriv g (x j)*ee k j*pd i f x)^2)/2-w (shr i j g t x)*f x^2)) τ := by
  have cd t : ContDiff ℝ 1 (shr i j g t) := by unfold shr; /-> ⊢ ContDiff ℝ 1 fun x => x + (t * g (x.ofLp j)) • ee i -/ fun_prop
  let V : Space ≃ₜ Space := ⟨⟨shr i j g t,shr i j g (-t),fun x => by simp [shr,n],fun x => by simp [shr,n]⟩,(cd _).continuous,(cd _).continuous⟩
  let l (t : ℝ) (x : Space) : Space →L[ℝ] Space := .id ℝ _+((t*deriv g (x j))•EuclideanSpace.proj (𝕜:=ℝ) j).smulRight (ee i)
  have d t x : HasFDerivAt (shr i j g t) (l t x) x := by
    have a := (c.differentiable (by simp) (x j)).hasDerivAt.const_mul t
    --> h : Cert (Fm a✝ w) τ;  a : HasDerivAt (fun y => t * g y) (t * deriv g (x.ofLp j)) (x.ofLp j)
    have b := (a.comp_hasFDerivAt x (EuclideanSpace.proj (𝕜:=ℝ) j).hasFDerivAt).smul_const (ee i)
    --> b : HasFDerivAt (fun y => ((fun y => t * g y) ∘ ⇑(EuclideanSpace.proj j)) y • ee i) (((t * deriv g (x.ofLp j)) • EuclideanSpace.proj j).smulRight (ee i)) x
    exact (hasFDerivAt_id x).add b
  have dt x : (l t x).det=1 := by
    rw [ContinuousLinearMap.det,← LinearMap.det_toMatrix (EuclideanSpace.basisFun (Fin 3) ℝ).toBasis,Matrix.det_fin_three]
    simp only [LinearMap.toMatrix_apply]
    fin_cases i <;> fin_cases j <;> simp [l] at n ⊢
  have e (g : Fn) : ∫ x, g x=1*∫ x, g (V x) := by
    simpa [dt] using integral_image_eq_integral_abs_det_fderiv_smul (f:=V) volume .univ (fun x _ => (d t x).hasFDerivWithinAt) V.injective.injOn g
  refine (h.map V (cd _) zero_le_one e fun g k => ?_).mono (by simp) fun f k => le_of_eq ?_
  --> c : ContDiff ℝ 1 g✝;  cd : ∀ (t : ℝ), ContDiff ℝ 1 (shr i j g✝ t)
  --> d : ∀ (t : ℝ) (x : Space), HasFDerivAt (shr i j g✝ t) (l t x) x;  g : Space → ℝ
  --> k : Integrable g volume  ⊢ Integrable (fun x => g (V x)) volume
  · simpa [dt,k] using integrableOn_image_iff_integrableOn_abs_det_fderiv_smul (f:=V) volume .univ (fun x _ => (d t x).hasFDerivWithinAt) V.injective.injOn g
  --> f : Space → ℝ;  k : CS f  ⊢ (Fm a w fun x => f (V.symm x)) = …
  rw [Fm,e,one_mul]; congr 1; ext x
  --> x : Space  ⊢ den a w (fun x => f (V.symm x)) (V x) = …
  have p m : pd m (fun x => f (V.symm x)) (V x)=pd m f x-t*deriv g (x j)*ee m j*pd i f x := by
    have d : HasFDerivAt V.symm _ (V x) := d (-t) _
    --> d : HasFDerivAt (⇑V.symm) (l (-t) (V x)) (V x)
    refine (congrArg (· (ee m)) ((df k.1 _).hasFDerivAt.comp _ d).fderiv).trans ?_
    --> ⊢ (fderiv ℝ f (V.symm (V x)) ∘SL l (-t) (V x)) (ee m) = …
    have : V x j=x j := by change shr i j g t x j=_; /-> ⊢ (shr i j g t x).ofLp j = x.ofLp j -/ simp [shr,n]
    simp [l,this,pd,-eea]; /-> ⊢ (fderiv ℝ f x) (ee m) + -(… * (fderiv ℝ f x) (ee i)) = (fderiv ℝ f x) (ee m) - t * deriv g (x.ofLp j) * (ee m).ofLp j * (fderiv ℝ f x) (ee i) -/ ring
  simp only [den,p,V.symm_apply_apply]; /-> ⊢ (∑ x_1, a x_1 * (pd x_1 f x - t * deriv g (x.ofLp j) * (ee x_1).ofLp j * pd i f x) ^ 2) / 2 - w (V x) * f x ^ 2 = (∑ x_1, a x_1 * (pd x_1 f x - t * deriv g (x.ofLp j) * (ee x_1).ofLp j * pd i f x) ^ 2) / 2 - w (shr i j g t x) * f x ^ 2 -/ rfl
lemma plateau (z a : ℝ) {d L : ℝ} (l : 0<L) (h : 1<L*d) : ∃ g : ℝ → ℝ, ContDiff ℝ 1 g ∧ (∀ x, |deriv g x| ≤ L) ∧ (∀ x, |x-z| ≤ a → g x=1) ∧ ∀ x, a+d ≤ |x-z| → g x=0 := by
  obtain ⟨e,e0,he⟩ : ∃ e, 0<e ∧ L*(d-2*e)=1 := ⟨(L*d-1)/L/2,by have := sub_pos.2 h; positivity,by field_simp; /-> ⊢ L * d - (L * d - 1) = 1 -/ ring⟩
  let T (x : ℝ) := max (min (L*(a+d-e-|x-z|)) 1) 0
  have c : Continuous T := by fun_prop
  have D x := (((c.integral_hasStrictDerivAt 0 (x+e)).hasDerivAt.comp_add_const x e).fun_sub (c.integral_hasStrictDerivAt 0 x).hasDerivAt).div_const e
  --> D : ∀ (x : ℝ), HasDerivAt (fun x => ((∫ (x : ℝ) in 0..x + e, T x) - ∫ (x : ℝ) in 0..x, T x) / e) ((T (x + e) - T x) / e) x
  have K (x v : ℝ) (k : ∀ y, |(|y-z|)-(|x-z|)| ≤ e → T y=v) : ((∫ t in (0:ℝ)..x+e, T t)-∫ t in (0:ℝ)..x, T t)/e=v := by
    rw [intervalIntegral.integral_interval_sub_left (c.intervalIntegrable _ _) (c.intervalIntegrable _ _),intervalIntegral.integral_congr (g:=fun _ => v)]
    --> ⊢ (∫ (x : ℝ) in x..x + e, v) / e = v
    · simp [e0.ne']
    --> ⊢ Set.EqOn T (fun x => v) (Set.uIcc x (x + e))
    intro y m; rw [Set.uIcc_of_le (by linarith)] at m
    --> y : ℝ;  m : y ∈ Set.Icc x (x + e)  ⊢ T y = (fun x => v) y
    exact k y ((abs_abs_sub_abs_le_abs_sub _ _).trans (abs_le.2 ⟨by linarith [m.1],by linarith [m.2]⟩))
  refine ⟨_,contDiff_one_iff_deriv.2 ⟨fun x => (D x).differentiableAt,by rw [deriv_eq D]; fun_prop⟩,fun x => ?_,fun x k => K x _ fun y m => ?_,fun x k => K x _ fun y m => ?_⟩
  --> x : ℝ  ⊢ |deriv (fun x => ((∫ (x : ℝ) in 0..x + e, T x) - ∫ (x : ℝ) in 0..x, T x) / e) x| ≤ L
  · rw [(D x).deriv,abs_div,abs_of_pos e0,div_le_iff₀ e0]
    --> ⊢ |T (x + e) - T x| ≤ L * e
    refine (abs_max_sub_max_le_abs _ _ _).trans ((abs_min_sub_min_le_max _ _ _ _).trans (max_le ?_ (by simp; /-> ⊢ 0 ≤ L * e -/ positivity)))
    --> ⊢ |L * (a + d - e - |x + e - z|) - L * (a + d - e - |x - z|)| ≤ L * e
    rw [← mul_sub,abs_mul,abs_of_pos l]; gcongr
    --> ⊢ |a + d - e - |x + e - z| - (a + d - e - |x - z|)| ≤ e
    rw [sub_sub_sub_cancel_left]; /-> ⊢ ||x - z| - |x + e - z|| ≤ e -/ exact (abs_abs_sub_abs_le_abs_sub _ _).trans (by simp [abs_of_pos e0])
  --> x : ℝ;  k : |x - z| ≤ a;  y : ℝ;  m : ||y - z| - |x - z|| ≤ e  ⊢ T y = 1
  · simp only [T]; rw [min_eq_right (by nlinarith [(abs_le.1 m).2])]; /-> ⊢ max 1 0 = 1 -/ simp
  --> x : ℝ;  k : a + d ≤ |x - z|;  y : ℝ;  m : ||y - z| - |x - z|| ≤ e  ⊢ T y = 0
  · exact max_eq_right (min_le_of_left_le (by nlinarith [(abs_le.1 m).1]))
def ws (b : Fin 3 → ℝ) (x R : Space) := ∑ k, b k*(x k-R k)^2
def vy (y z : ℝ) : Space := !₂[0,y,z]
def nu (φ z : ℝ) := vy (z*sin φ) (z*cos φ)
lemma dvy (a b c d) : ds (vy a b) (vy c d)=(a-c)^2+(b-d)^2 := by simp [ds,vy]
lemma rvy (t y z) : rot 0 t (vy y z)=vy (cos t*y-sin t*z) (sin t*y+cos t*z) := by apply sext <;> simp [rota,rotf,vy]
lemma rnu (a b z) : rot 0 (a-b) (nu a z)=nu b z := by
  rw [nu,rvy,nu]; have := sin_sq_add_cos_sq a
  --> this : sin a ^ 2 + cos a ^ 2 = 1
  --> ⊢ vy (cos (a - b) * (z * sin a) - sin (a - b) * (z * cos a)) (sin (a - b) * (z * sin a) + cos (a - b) * (z * cos a)) = vy (z * sin b) (z * cos b)
  rw [sin_sub,cos_sub]; /-> ⊢ vy ((cos a * cos b + sin a * sin b) * (z * sin a) - (sin a * cos b - cos a * sin b) * (z * cos a)) ((sin a * cos b - cos a * sin b) * (z * sin a) + (cos a * cos b + sin a * sin b) * (z * cos a)) = vy (z * sin b) (z * cos b) -/ congr 1 <;> grind
lemma dsU (U : Space ≃ₗᵢ[ℝ] Space) (x y) : ds (U x) (U y)=ds x y := by simp [dsn,← map_sub]
section
variable (C O G0 G1 : Pot) (α C0 : ℝ)
def w3 (b : Fin 3 → ℝ) (A B p : Space) : Fn := fun x => C.f (ws b x A)+O.f (ws b x B)+C.f (ws b x p)
@[fun_prop] lemma w3c (b A B p) : Continuous (w3 C O b A B p) := by unfold w3 ws; /-> ⊢ Continuous fun x => C.f (∑ k, b k * (x.ofLp k - A.ofLp k) ^ 2) + O.f (∑ k, b k * (x.ofLp k - B.ofLp k) ^ 2) + C.f (∑ k, b k * (x.ofLp k - p.ofLp k) ^ 2) -/ fun_prop
def Good (A B p : Space) := ∃ μ τ, QQ α (fun x => C.f (ds x A)+O.f (ds x B)+C.f (ds x p)-μ) τ ∧ 2*τ+20*μ ≤ G0.f (ds p A)+G1.f (ds p B)+C0
variable {C O G0 G1 α C0}
lemma Good.iso {A B p} (U : Space ≃ₗᵢ[ℝ] Space) (h : Good C O G0 G1 α C0 (U A) (U B) (U p)) : Good C O G0 G1 α C0 A B p := by
  obtain ⟨μ,τ,a,b⟩ := h
  --> μ τ : ℝ;  a : QQ α (fun x => C.f (ds x (U A)) + O.f (ds x (U B)) + C.f (ds x (U p)) - μ) τ
  --> b : 2 * τ + 20 * μ ≤ G0.f (ds (U p) (U A)) + G1.f (ds (U p) (U B)) + C0
  exact ⟨μ,τ,by simpa [dsU] using simil a U one_pos 0,by simpa [dsU] using b⟩
lemma step {i j : Fin 3} (n : j≠i) {a b : Fin 3 → ℝ} (a0 : 0≤a j) (b0 : 0≤b i) {A B p : Space} {u v d κ : ℝ} (u0 : u≤0) (v0 : 0≤v) (uv : u<v) (d0 : 0<d)
    (hk : -u*v<κ*d^2) (hA : d ≤ |A j-p j|) (hB : d ≤ |B j-p j|) (τ : Space → ℝ) (cv : ∀ l, 0≤l → l≤1 → l*u+(1-l)*v=0 → l*τ (p+u•ee i)+(1-l)*τ (p+v•ee i) ≤ τ p)
    (hu : Cert (Fm a (w3 C O b A B (p+u•ee i))) (τ (p+u•ee i))) (hv : Cert (Fm a (w3 C O b A B (p+v•ee i))) (τ (p+v•ee i))) :
    Cert (Fm (fun k => a k+ee i k*a j*κ) (w3 C O (fun k => b k+ee j k*b i*κ) A B p)) (τ p) := by
  have uv := sub_pos.2 uv
  --> uv : 0 < v - u
  have k0 : 0<κ := by by_contra! h; /-> h : κ ≤ 0  ⊢ False -/ nlinarith [sq_nonneg d,mul_nonneg (neg_nonneg.2 u0) v0]
  obtain ⟨l,l0,l1,e⟩ : ∃ l, 0≤l ∧ 0≤1-l ∧ l*u+(1-l)*v=0 := ⟨v/(v-u),by positivity,sub_nonneg.2 ((div_le_one uv).2 (by linarith)),by field_simp; /-> ⊢ v * (u + (v - u - v)) = (v - u) * 0 -/ ring⟩
  obtain ⟨L,L0,L1⟩ : ∃ L>d⁻¹, -u*v*L^2<κ := Filter.Eventually.exists_gt (ContinuousAt.eventually_lt (by fun_prop) continuousAt_const (by rwa [inv_pow,mul_inv_lt_iff₀ (by positivity)]))
  have L2 : (l*u^2+(1-l)*v^2)*L^2 ≤ κ := by linear_combination L1.le+L^2*(u+v)*e
  obtain ⟨g,c,gd,g1,g0⟩ := plateau (p j) 0 (d:=d) ((inv_pos.2 d0).trans L0) ((inv_lt_iff_one_lt_mul₀ d0).1 L0)
  --> g : ℝ → ℝ;  c : ContDiff ℝ 1 g;  gd : ∀ (x : ℝ), |deriv g x| ≤ L
  --> g1 : ∀ (x : ℝ), |x - p.ofLp j| ≤ 0 → g x = 1;  g0 : ∀ (x : ℝ), 0 + d ≤ |x - p.ofLp j| → g x = 0
  have cg := c.continuous; have cg' := c.continuous_deriv le_rfl
  --> cg : Continuous g;  cg' : Continuous (deriv g)
  have J (P : Pot) (R x : Space) : P.f (ws (fun k => b k+ee j k*b i*κ) x R) ≤ l*P.f (ws b (shr i j g u x) (shr i j g u R))+(1-l)*P.f (ws b (shr i j g v x) (shr i j g v R)) := by
    have s : (g (x j)-g (R j))^2 ≤ (L*|x j-R j|)^2 := by
      rw [← sq_abs]; gcongr
      --> ⊢ |g (x.ofLp j) - g (R.ofLp j)| ≤ L * |x.ofLp j - R.ofLp j|
      exact convex_univ.norm_image_sub_le_of_norm_deriv_le (f:=g) (fun x _ => c.differentiable (by simp) x) (fun x _ => gd x) trivial trivial
    rw [mul_pow,sq_abs] at s
    --> s : (g (x.ofLp j) - g (R.ofLp j)) ^ 2 ≤ L ^ 2 * (x.ofLp j - R.ofLp j) ^ 2
    have w t : ws b (shr i j g t x) (shr i j g t R)=ws b x R+b i*(2*t*(g (x j)-g (R j))*(x i-R i)+t^2*(g (x j)-g (R j))^2) := by
      fin_cases i <;> simp [ws,shr,Fin.sum_univ_three] <;> ring
    have w' : ws (fun k => b k+ee j k*b i*κ) x R=ws b x R+b i*κ*(x j-R j)^2 := by simp [ws,add_mul,sum_add_distrib]
    have cx y z : P.f (l*y+(1-l)*z) ≤ l*P.f y+(1-l)*P.f z := by linear_combination l*P.t (l*y+(1-l)*z) y+(1-l)*P.t (l*y+(1-l)*z) z
    refine (P.a ?_).trans (cx _ _)
    --> ⊢ l * ws b (shr i j g u x) (shr i j g u R) + (1 - l) * ws b (shr i j g v x) (shr i j g v R) ≤ ws … x R
    rw [w,w,w']; /-> ⊢ l * (ws b x R + b i * (2 * u * (g (x.ofLp j) - g (R.ofLp j)) * (x.ofLp i - R.ofLp i) + u ^ 2 * (g (x.ofLp j) - g (R.ofLp j)) ^ 2)) + (1 - l) * (ws b x R + b i * (2 * v * (g (x.ofLp j) - g (R.ofLp j)) * (x.ofLp i - R.ofLp i) + v ^ 2 * (g (x.ofLp j) - g (R.ofLp j)) ^ 2)) ≤ ws b x R + b i * κ * (x.ofLp j - R.ofLp j) ^ 2 -/ linear_combination b i*2*(g (x j)-g (R j))*(x i-R i)*e+b i*(l*u^2+(1-l)*v^2)*s+b i*(x j-R j)^2*L2
  refine (((shear n c u hu).mul l0).add ((shear n c v hv).mul l1)).mono (cv l l0 (by linarith) e) fun f k => ?_
  --> f : Space → ℝ;  k : CS f
  --> ⊢ (l * ∫ (x : Space), (∑ k, a k * (pd k f x - u * deriv g (x.ofLp j) * (ee k).ofLp j * pd i f x) ^ 2) / 2 - w3 C O b A B (p + u • ee i) (shr i j g u x) * f x ^ 2) + (1 - l) * ∫ (x : Space), (∑ k, a k * (pd k f x - v * deriv g (x.ofLp j) * (ee k).ofLp j * pd i f x) ^ 2) / 2 - w3 C O b A B (p + v • ee i) (shr i j g v x) * f x ^ 2 ≤ Fm … … f
  have I t p : Integrable fun x : Space => (∑ k, a k*(pd k f x-t*deriv g (x j)*ee k j*pd i f x)^2)/2-w3 C O b A B p (shr i j g t x)*f x^2 :=
    k.i (by have := cpd k.1; have := k.1.continuous; unfold shr; fun_prop) fun x a b => by simp [a,b]
  refine (((hi (I _ _)).mul _).add ((hi (I _ _)).mul _)).le (k.d _ (w3c ..)) fun x => ?_
  --> x : Space  ⊢ l * (… - …) + (1 - l) * (… - …) ≤ den … … f x
  have sA t : shr i j g t A=A := by simp [shr,g0 _ (by simpa using hA)]
  have sB t : shr i j g t B=B := by simp [shr,g0 _ (by simpa using hB)]
  have sp t : shr i j g t p=p+t•ee i := by simp [shr,g1 (p j)]
  have j3 := add_le_add (add_le_add (J C A x) (J O B x)) (J C p x)
  simp only [sA,sB,sp] at j3
  have s : deriv g (x j)^2 ≤ L^2 := by rw [← sq_abs]; gcongr; /-> ⊢ |deriv g (x.ofLp j)| ≤ L -/ exact gd _
  have w (t : ℝ) : ∑ k, a k*(pd k f x-t*ee k j*pd i f x)^2=∑ k, a k*pd k f x^2+a j*(t^2*pd i f x^2-2*t*pd i f x*pd j f x) := by
    fin_cases j <;> simp [Fin.sum_univ_three] <;> ring
  have w' : ∑ k, (a k+ee i k*a j*κ)*pd k f x^2=∑ k, a k*pd k f x^2+a j*κ*pd i f x^2 := by simp [add_mul,sum_add_distrib]
  simp only [den,w,w',w3]
  linear_combination f x^2*j3+a j*pd i f x^2/2*((l*u^2+(1-l)*v^2)*s+L2)-a j*deriv g (x j)*pd i f x*pd j f x*e
def Vx (C O : Pot) (α l : ℝ) (A B p : Space) (τ : ℝ) := QQ (α/l) (w3 C O (fun _ => l⁻¹) A B p) τ
lemma wsc (b x R) : ws (fun _ => b) x R=b*ds x R := by simp [ws,ds,Fin.sum_univ_three]; /-> ⊢ b * (x.ofLp 0 - R.ofLp 0) ^ 2 + b * (x.ofLp 1 - R.ofLp 1) ^ 2 + b * (x.ofLp 2 - R.ofLp 2) ^ 2 = b * ((x.ofLp 0 - R.ofLp 0) ^ 2 + (x.ofLp 1 - R.ofLp 1) ^ 2 + (x.ofLp 2 - R.ofLp 2) ^ 2) -/ ring
lemma w3le {a b : Fin 3 → ℝ} (h : ∀ k, a k≤b k) (A B p x) : w3 C O b A B p x ≤ w3 C O a A B p x := by
  have k R : ws a x R ≤ ws b x R := by unfold ws; gcongr; exact h _
  exact add_le_add (add_le_add (C.a (k _)) (O.a (k _))) (C.a (k _))
lemma Vx.mono {l m A B p s t} (h : Vx C O α l A B p s) (a : 0≤α) (m0 : 0 < m) (k : m≤l) (st : s≤t) : Vx C O α m A B p t :=
  Cert.le h (w3c ..) (w3c ..) (fun _ => by gcongr) (w3le (fun _ => by gcongr) _ _ _) st
lemma Vx.of {a l : ℝ} {A B p : Space} {τ} (l0 : 0<l) (k : a*l^2 ≤ α) (h : QQ a (fun x => C.f (ds x ((√l)⁻¹•A))+O.f (ds x ((√l)⁻¹•B))+C.f (ds x ((√l)⁻¹•p))) τ) : Vx C O α l A B p τ := by
  refine (simil h (.refl _ _) (c:=(√l)⁻¹) (by positivity) 0).le (by fun_prop) (w3c ..) (fun _ => ?_) (fun x => ?_) le_rfl
  --> x✝ : Fin 3  ⊢ a / (√l)⁻¹ ^ 2 ≤ α / l
  · rw [inv_pow,sq_sqrt l0.le]; field_simp; /-> ⊢ a * l ^ 2 ≤ α -/ exact k
  --> x : Space
  --> ⊢ w3 C O (fun x => l⁻¹) A B p x ≤ C.f (ds ((√l)⁻¹ • (LinearIsometryEquiv.refl ℝ Space) x + 0) ((√l)⁻¹ • A)) + O.f (ds ((√l)⁻¹ • (LinearIsometryEquiv.refl ℝ Space) x + 0) ((√l)⁻¹ • B)) + C.f (ds ((√l)⁻¹ • (LinearIsometryEquiv.refl ℝ Space) x + 0) ((√l)⁻¹ • p))
  · simp [w3,wsc,dsn,← smul_sub,norm_smul,mul_pow,sq_sqrt l0.le]
def tang (G0 G1 : Pot) (C0 s t a b : ℝ) := (G0.f s-G0.g s*(a-s)+(G1.f t-G1.g t*(b-t))+C0)/2
lemma Vx.iso {l A B p τ} (h : Vx C O α l A B p τ) (U : Space ≃ₗᵢ[ℝ] Space) : Vx C O α l (U A) (U B) (U p) τ := by
  have e x y : ds (U.symm x) y=ds x (U y) := by rw [← dsU U]; /-> ⊢ ds (U (U.symm x)) (U y) = ds x (U y) -/ simp
  unfold Vx w3 at *
  --> h : QQ (α / l) (fun x => C.f (ws (fun x => l⁻¹) x A) + O.f (ws (fun x => l⁻¹) x B) + C.f (ws (fun x => l⁻¹) x p)) τ
  --> ⊢ QQ (α / l) (fun x => C.f (ws (fun x => l⁻¹) x (U A)) + O.f (ws (fun x => l⁻¹) x (U B)) + C.f (ws (fun x => l⁻¹) x (U p))) τ
  simpa [wsc,e] using simil h U.symm one_pos 0
lemma tcv (s t : ℝ) (A B : Space) (i p) (u v l : ℝ) (l0 : 0≤l) (l1 : l≤1) (e : l*u+(1-l)*v=0) :
    l*tang G0 G1 C0 s t (ds (p+u•ee i) A) (ds (p+u•ee i) B)+(1-l)*tang G0 G1 C0 s t (ds (p+v•ee i) A) (ds (p+v•ee i) B) ≤ tang G0 G1 C0 s t (ds p A) (ds p B) := by
  have w (u : ℝ) R : ds (p+u•ee i) R=ds p R+2*u*(p i-R i)+u^2 := by fin_cases i <;> simp [ds] <;> ring
  have := G0.gp s; have := G1.gp t; have := sub_nonneg.2 l1
  --> this✝¹ : 0 ≤ G0.g s;  this✝ : 0 ≤ G1.g t;  this : 0 ≤ 1 - l
  have q : 0 ≤ (G0.g s+G1.g t)*(l*u^2+(1-l)*v^2) := by positivity
  simp only [tang,w]; /-> ⊢ l * ((G0.f s - G0.g s * (ds p A + 2 * u * (p.ofLp i - A.ofLp i) + u ^ 2 - s) + (G1.f t - G1.g t * (ds p B + 2 * u * (p.ofLp i - B.ofLp i) + u ^ 2 - t)) + C0) / 2) + (1 - l) * ((G0.f s - G0.g s * (ds p A + 2 * v * (p.ofLp i - A.ofLp i) + v ^ 2 - s) + (G1.f t - G1.g t * (ds p B + 2 * v * (p.ofLp i - B.ofLp i) + v ^ 2 - t)) + C0) / 2) ≤ (G0.f s - G0.g s * (ds p A - s) + (G1.f t - G1.g t * (ds p B - t)) + C0) / 2 -/ linear_combination q/2-(G0.g s*(p i-A i)+G1.g t*(p i-B i))*e
def lin (y0 z0 y1 z1 y : ℝ) := z0+(y-y0)*((z1-z0)/(y1-y0))
lemma edge {A B : Space} {l q s t y0 z0 y1 z1 y ν : ℝ} (a0 : 0≤α) (l1 : 1<l) (q0 : 0<q) (hy : y0<y1) (p0 : y0≤y) (p1 : y≤y1) (hn : (y-y0)*(y1-y) ≤ ν*(y1-y0)^2)
    (hA : ((y1-y0)^2+(z1-z0)^2)*((y1-y0)^2/(l-1)+(z1-z0)^2/q)*ν<((y1-y0)*(A 2-z0)-(z1-z0)*(A 1-y0))^2)
    (hB : ((y1-y0)^2+(z1-z0)^2)*((y1-y0)^2/(l-1)+(z1-z0)^2/q)*ν<((y1-y0)*(B 2-z0)-(z1-z0)*(B 1-y0))^2)
    (u : Vx C O α l A B (vy y0 z0) (tang G0 G1 C0 s t (ds (vy y0 z0) A) (ds (vy y0 z0) B)))
    (v : Vx C O α l A B (vy y1 z1) (tang G0 G1 C0 s t (ds (vy y1 z1) A) (ds (vy y1 z1) B))) :
    Cert (Fm ![α/l,α,α/l*(1+q)] (w3 C O ![l⁻¹,l⁻¹*(1+q),1] A B (vy y (lin y0 z0 y1 z1 y)))) (tang G0 G1 C0 s t (ds (vy y (lin y0 z0 y1 z1 y)) A) (ds (vy y (lin y0 z0 y1 z1 y)) B)) := by
  have l0 : 0<l := by linarith
  have l2 := sub_pos.2 l1
  --> l2 : 0 < l - 1
  obtain ⟨r,θ,r0,rfl,rfl⟩ : ∃ r θ, 0≤r ∧ y1=y0+r*cos θ ∧ z1=z0+r*sin θ := ⟨‖(⟨y1-y0,z1-z0⟩:ℂ)‖,Complex.arg ⟨y1-y0,z1-z0⟩,norm_nonneg _,by simp,by simp⟩
  --> ⊢ Cert (Fm ![α / l, α, α / l * (1 + q)] (w3 C O ![l⁻¹, l⁻¹ * (1 + q), 1] A B (vy y (lin y0 z0 (y0 + r * cos θ) (z0 + r * sin θ) y)))) (tang G0 G1 C0 s t (ds (vy y (lin y0 z0 (y0 + r * cos θ) (z0 + r * sin θ) y)) A) (ds (vy y (lin y0 z0 (y0 + r * cos θ) (z0 + r * sin θ) y)) B))
  have c0 : 0<cos θ := pos_of_mul_pos_right (a:=r) (by linarith only [hy]) r0
  have r0 : 0<r := pos_of_mul_pos_left (b:=cos θ) (by linarith only [hy]) c0.le
  obtain ⟨m,rfl⟩ : ∃ m, y=y0+m*cos θ := ⟨(y-y0)/cos θ,by field_simp; /-> ⊢ y = y0 + (y - y0) -/ ring⟩
  --> ⊢ Cert (Fm ![α / l, α, α / l * (1 + q)] (w3 C O ![l⁻¹, l⁻¹ * (1 + q), 1] A B (vy (y0 + m * cos θ) (lin y0 z0 (y0 + r * cos θ) (z0 + r * sin θ) (y0 + m * cos θ))))) (tang G0 G1 C0 s t (ds (vy (y0 + m * cos θ) (lin y0 z0 (y0 + r * cos θ) (z0 + r * sin θ) (y0 + m * cos θ))) A) (ds (vy (y0 + m * cos θ) (lin y0 z0 (y0 + r * cos θ) (z0 + r * sin θ) (y0 + m * cos θ))) B))
  simp only [lin,add_sub_cancel_left] at hA hB ⊢
  --> hA : ((r * cos θ) ^ 2 + (r * sin θ) ^ 2) * ((r * cos θ) ^ 2 / (l - 1) + (r * sin θ) ^ 2 / q) * ν < (r * cos θ * (A.ofLp 2 - z0) - r * sin θ * (A.ofLp 1 - y0)) ^ 2
  --> hB : ((r * cos θ) ^ 2 + (r * sin θ) ^ 2) * ((r * cos θ) ^ 2 / (l - 1) + (r * sin θ) ^ 2 / q) * ν < (r * cos θ * (B.ofLp 2 - z0) - r * sin θ * (B.ofLp 1 - y0)) ^ 2
  --> ⊢ Cert (Fm ![α / l, α, α / l * (1 + q)] (w3 C O ![l⁻¹, l⁻¹ * (1 + q), 1] A B (vy (y0 + m * cos θ) (z0 + m * cos θ * (r * sin θ / (r * cos θ)))))) (tang G0 G1 C0 s t (ds (vy (y0 + m * cos θ) (z0 + m * cos θ * (r * sin θ / (r * cos θ)))) A) (ds (vy (y0 + m * cos θ) (z0 + m * cos θ * (r * sin θ / (r * cos θ)))) B))
  rw [show m*cos θ*(r*sin θ/(r*cos θ))=m*sin θ by field_simp]
  --> ⊢ Cert (Fm ![α / l, α, α / l * (1 + q)] (w3 C O ![l⁻¹, l⁻¹ * (1 + q), 1] A B (vy (y0 + m * cos θ) (z0 + m * sin θ)))) (tang G0 G1 C0 s t (ds (vy (y0 + m * cos θ) (z0 + m * sin θ)) A) (ds (vy (y0 + m * cos θ) (z0 + m * sin θ)) B))
  set p := vy (y0+m*cos θ) (z0+m*sin θ) with hp
  --> ⊢ Cert (Fm ![α / l, α, α / l * (1 + q)] (w3 C O ![l⁻¹, l⁻¹ * (1 + q), 1] A B p)) (tang G0 G1 C0 s t (ds p A) (ds p B))
  let U := rot 0 (-θ)
  have sc := sin_sq_add_cos_sq θ
  --> sc : sin θ ^ 2 + cos θ ^ 2 = 1
  obtain ⟨κ,k0,hk⟩ : ∃ κ, 0<κ ∧ κ=(cos θ^2/(l-1)+sin θ^2/q)⁻¹ := ⟨_,by positivity,rfl⟩
  have K (a b : ℝ) : κ*(cos θ*a+sin θ*b)^2 ≤ (l-1)*a^2+q*b^2 := by
    rw [hk,inv_mul_le_iff₀ (by positivity)]; field_simp; /-> ⊢ (cos θ * a + sin θ * b) ^ 2 * (l - 1) * q ≤ (cos θ ^ 2 * q + sin θ ^ 2 * (l - 1)) * (a ^ 2 * (l - 1) + b ^ 2 * q) -/ linarith only [sq_nonneg (cos θ*q*b-sin θ*(l-1)*a)]
  have D (A : Space) (h : ((r*cos θ)^2+(r*sin θ)^2)*((r*cos θ)^2/(l-1)+(r*sin θ)^2/q)*ν<(r*cos θ*(A 2-z0)-r*sin θ*(A 1-y0))^2) : r^2*ν<κ*|U A 2-U p 2|^2 := by
    rw [show (r*cos θ)^2+(r*sin θ)^2=r^2 by linear_combination r^2*sc] at h
    --> h : r ^ 2 * … * ν < …
    rw [sq_abs,show U A 2-U p 2=cos θ*(A 2-z0)-sin θ*(A 1-y0) by simp [U,p,rota,rotf,vy]; ring,hk,lt_inv_mul_iff₀ (by positivity)]
    --> ⊢ (cos θ ^ 2 / (l - 1) + sin θ ^ 2 / q) * (r ^ 2 * ν) < (cos θ * (A.ofLp 2 - z0) - sin θ * (A.ofLp 1 - y0)) ^ 2
    refine lt_of_mul_lt_mul_left ?_ (sq_nonneg r); /-> ⊢ r ^ 2 * (… * (r ^ 2 * ν)) < r ^ 2 * … -/ linear_combination h
  obtain ⟨d,d0,dk,dA,dB⟩ : ∃ d, 0≤d ∧ r^2*ν<κ*d^2 ∧ d ≤ |U A 2-U p 2| ∧ d ≤ |U B 2-U p 2| := (le_total |U A 2-U p 2| |U B 2-U p 2|).elim
    (fun h => ⟨_,abs_nonneg _,D A hA,le_rfl,h⟩) fun h => ⟨_,abs_nonneg _,D B hB,h,le_rfl⟩
  have m0 : 0 ≤ m := by nlinarith only [p0,c0]
  have m1 : 0 ≤ r-m := by nlinarith only [p1,c0]
  have dk : m*(r-m)<κ*d^2 := lt_of_le_of_lt (le_of_mul_le_mul_left (by linarith only [hn]) (pow_pos c0 2)) dk
  have E x : U p+(x-m)•ee 1=U (vy (y0+x*cos θ) (z0+x*sin θ)) := by
    apply sext <;> simp [U,p,rota,rotf,vy]; linear_combination (m-x)*sc; /-> ⊢ -(sin θ * (y0 + m * cos θ)) + cos θ * (z0 + m * sin θ) = -(sin θ * (y0 + x * cos θ)) + cos θ * (z0 + x * sin θ) -/ ring
  have S := step (C:=C) (O:=O) (i:=1) (j:=2) (by decide) (a:=fun _ => α/l) (b:=fun _ => l⁻¹) (by positivity) (by positivity) (u:=0-m) (v:=r-m) (κ:=κ)
    (by nlinarith only [p0,c0]) (by nlinarith only [p1,c0]) (by linarith only [r0]) (d0.lt_of_ne (by rintro rfl; linarith only [dk,mul_nonneg m0 m1])) (by linarith only [dk]) dA dB
    (fun p => tang G0 G1 C0 s t (ds p (U A)) (ds p (U B))) (tcv _ _ _ _ _ _ _ _) (by simp only [E,dsU,zero_mul,add_zero]; exact u.iso U) (by simp only [E,dsU]; /-> ⊢ Cert (Fm (fun x => α / l) (w3 C O (fun x => l⁻¹) (U A) (U B) (U (vy (y0 + r * cos θ) (z0 + r * sin θ))))) (tang G0 G1 C0 s t (ds (vy (y0 + r * cos θ) (z0 + r * sin θ)) A) (ds (vy (y0 + r * cos θ) (z0 + r * sin θ)) B)) -/ exact v.iso U)
  --> S : Cert (Fm (fun k => α / l + (ee 1).ofLp k * (α / l) * κ) (w3 C O (fun k => l⁻¹ + (ee 2).ofLp k * l⁻¹ * κ) (U A) (U B) (U p))) (tang G0 G1 C0 s t (ds (U p) (U A)) (ds (U p) (U B)))
  have il := mul_inv_cancel₀ l0.ne'
  --> il : l * l⁻¹ = 1
  refine (aniso S (w3c ..) U one_pos 0 fun f => ?_).le (by fun_prop) (w3c ..) (fun _ => le_rfl) (fun x => ?_) (by simp only [dsU,le_refl])
  --> f : Space →L[ℝ] ℝ
  --> ⊢ ∑ k, (α / l + (ee 1).ofLp k * (α / l) * κ) * (1⁻¹ * f (U.symm (ee k))) ^ 2 ≤ ∑ k, ![α / l, α, α / l * (1 + q)] k * f (ee k) ^ 2
  · have e : U.symm (ee 1)=cos θ•ee 1+sin θ•ee 2 := U.injective (by rw [U.apply_symm_apply]; /-> ⊢ ee 1 = U (cos θ • ee 1 + sin θ • ee 2) -/ apply sext <;> simp [U,rota,rotf,-map_add] <;> linarith only [sc])
    have P := pars U.symm f
    --> P : ∑ k, f (U.symm (ee k)) ^ 2 = ∑ k, f (ee k) ^ 2
    simp [Fin.sum_univ_three,e] at P ⊢
    --> P : f (U.symm (ee 0)) ^ 2 + (cos θ * f (ee 1) + sin θ * f (ee 2)) ^ 2 + f (U.symm (ee 2)) ^ 2 = f (ee 0) ^ 2 + f (ee 1) ^ 2 + f (ee 2) ^ 2
    --> ⊢ α / l * f (U.symm (ee 0)) ^ 2 + (α / l + α / l * κ) * (cos θ * f (ee 1) + sin θ * f (ee 2)) ^ 2 + α / l * f (U.symm (ee 2)) ^ 2 ≤ α / l * f (ee 0) ^ 2 + α * f (ee 1) ^ 2 + α / l * (1 + q) * f (ee 2) ^ 2
    linear_combination α/l*P+α/l*K (f (ee 1)) (f (ee 2))+α*f (ee 1)^2*il
  --> x : Space
  --> ⊢ w3 C O ![l⁻¹, l⁻¹ * (1 + q), 1] A B p x ≤ w3 C O (fun k => l⁻¹ + (ee 2).ofLp k * l⁻¹ * κ) (U A) (U B) (U p) (1 • U x + 0)
  have w R : ws (fun k => l⁻¹+ee 2 k*l⁻¹*κ) ((1:ℝ)•U x+0) (U R) ≤ ws ![l⁻¹,l⁻¹*(1+q),1] x R := by
    simp [ws,Fin.sum_univ_three,U,rota,rotf]
    --> ⊢ l⁻¹ * (x.ofLp 0 - R.ofLp 0) ^ 2 + l⁻¹ * (cos θ * x.ofLp 1 + sin θ * x.ofLp 2 - (cos θ * R.ofLp 1 + sin θ * R.ofLp 2)) ^ 2 + (l⁻¹ + l⁻¹ * κ) * (-(sin θ * x.ofLp 1) + cos θ * x.ofLp 2 - (-(sin θ * R.ofLp 1) + cos θ * R.ofLp 2)) ^ 2 ≤ l⁻¹ * (x.ofLp 0 - R.ofLp 0) ^ 2 + l⁻¹ * (1 + q) * (x.ofLp 1 - R.ofLp 1) ^ 2 + (x.ofLp 2 - R.ofLp 2) ^ 2
    linear_combination l⁻¹*K (x 2-R 2) (R 1-x 1)+l⁻¹*((x 1-R 1)^2+(x 2-R 2)^2)*sc+(x 2-R 2)^2*il
  exact add_le_add (add_le_add (C.a (w _)) (O.a (w _))) (C.a (w _))
lemma cell {A B : Space} {l q s t κ e y z z0 z1 : ℝ} (a0 : 0≤α) (l1 : 1<l) (q0 : 0<q) (e0 : 0<e) (lq : 1+q+l*κ=l) (ke : (z-z0)*(z1-z)<κ*e^2) (eA : e ≤ |A 1-y|) (eB : e ≤ |B 1-y|) (p0 : z0<z) (p1 : z≤z1)
    (u : Cert (Fm ![α/l,α,α/l*(1+q)] (w3 C O ![l⁻¹,l⁻¹*(1+q),1] A B (vy y z0))) (tang G0 G1 C0 s t (ds (vy y z0) A) (ds (vy y z0) B)))
    (v : Cert (Fm ![α/l,α,α/l*(1+q)] (w3 C O ![l⁻¹,l⁻¹*(1+q),1] A B (vy y z1))) (tang G0 G1 C0 s t (ds (vy y z1) A) (ds (vy y z1) B))) : Good C O G0 G1 α C0 A B (vy y z) := by
  have l0 : 0<l := by linarith
  have v2 z' : vy y z+(z'-z)•ee 2=vy y z' := by apply sext <;> simp [vy]
  rw [← v2] at u v
  --> u : Cert (Fm ![α / l, α, α / l * (1 + q)] (w3 C O ![l⁻¹, l⁻¹ * (1 + q), 1] A B (vy y z + (z0 - z) • ee 2))) (tang G0 G1 C0 s t (ds (vy y z + (z0 - z) • ee 2) A) (ds (vy y z + (z0 - z) • ee 2) B))
  --> v : Cert (Fm ![α / l, α, α / l * (1 + q)] (w3 C O ![l⁻¹, l⁻¹ * (1 + q), 1] A B (vy y z + (z1 - z) • ee 2))) (tang G0 G1 C0 s t (ds (vy y z + (z1 - z) • ee 2) A) (ds (vy y z + (z1 - z) • ee 2) B))
  have := step (i:=2) (j:=1) (by decide) (by simpa) (by simp) (κ:=κ) (sub_nonpos.2 p0.le) (sub_nonneg.2 p1) (by linarith) e0 (by linarith) (by exact eA) (by exact eB) (fun p => tang G0 G1 C0 s t (ds p A) (ds p B)) (tcv _ _ _ _ _ _ _ _) u v
  --> this : Cert (Fm (fun k => ![α / l, α, α / l * (1 + q)] k + (ee 2).ofLp k * ![α / l, α, α / l * (1 + q)] 1 * κ) (w3 C O (fun k => ![l⁻¹, l⁻¹ * (1 + q), 1] k + (ee 1).ofLp k * ![l⁻¹, l⁻¹ * (1 + q), 1] 2 * κ) A B (vy y z))) (tang G0 G1 C0 s t (ds (vy y z) A) (ds (vy y z) B))
  refine ⟨0,_,this.le (w3c ..) (by fun_prop) (fun k => ?_) (fun x => le_trans (by simp [w3,wsc]) (w3le (b:=fun _ => 1) (fun k => ?_) _ _ _ _)) le_rfl,?_⟩
  --> k : Fin 3  ⊢ ![α / l, α, α / l * (1 + q)] k + (ee 2).ofLp k * ![α / l, α, α / l * (1 + q)] 1 * κ ≤ α
  · fin_cases k <;> simp <;> field_simp <;> nlinarith only [a0,l1,lq]
  --> x : Space;  k : Fin 3
  --> ⊢ ![l⁻¹, l⁻¹ * (1 + q), 1] k + (ee 1).ofLp k * ![l⁻¹, l⁻¹ * (1 + q), 1] 2 * κ ≤ 1
  · fin_cases k <;> simp <;> field_simp <;> linarith
  --> ⊢ 2 * tang G0 G1 C0 s t (ds (vy y z) A) (ds (vy y z) B) + 20 * 0 ≤ G0.f (ds (vy y z) A) + G1.f (ds (vy y z) B) + C0
  · simp only [tang]; /-> ⊢ 2 * ((G0.f s - G0.g s * (ds (vy y z) A - s) + (G1.f t - G1.g t * (ds (vy y z) B - t)) + C0) / 2) + 20 * 0 ≤ … -/ linarith [G0.t s (ds (vy y z) A),G1.t t (ds (vy y z) B)]
lemma varE {a b l h y : ℝ} (n : a<b) (p : l≤y) (q : y≤h) : (y-a)*(b-y) ≤ (max l (min h ((a+b)/2))-a)*(b-max l (min h ((a+b)/2)))/(b-a)^2*(b-a)^2 := by
  rw [div_mul_cancel₀ _ (pow_pos (sub_pos.2 n) 2).ne']
  --> ⊢ (y - a) * (b - y) ≤ (max l (min h ((a + b) / 2)) - a) * (b - max l (min h ((a + b) / 2)))
  simp only [max_def,min_def]; /-> ⊢ (y - a) * (b - y) ≤ ((if l ≤ if h ≤ (a + b) / 2 then h else (a + b) / 2 then if h ≤ (a + b) / 2 then h else (a + b) / 2 else l) - a) * (b - if l ≤ if h ≤ (a + b) / 2 then h else (a + b) / 2 then if h ≤ (a + b) / 2 then h else (a + b) / 2 else l) -/ split_ifs <;> nlinarith [sq_nonneg (y-(a+b)/2)]
lemma varZ {x y a b h : ℝ} (x0 : 0≤x) (y0 : 0≤y) (p : x≤a) (q : y≤b) (r : x+y≤h) : x*y ≤ min (h/2) (min a b)*(h-min (h/2) (min a b)) := by
  simp only [min_def]; /-> ⊢ x * y ≤ (if h / 2 ≤ if a ≤ b then a else b then h / 2 else if a ≤ b then a else b) * (h - if h / 2 ≤ if a ≤ b then a else b then h / 2 else if a ≤ b then a else b) -/ split_ifs <;> nlinarith [sq_nonneg (h/2-x)]
lemma trl {a A τ} (h : QQ a (fun x => C.f (ds x A)) τ) (p) : QQ a (fun x => C.f (ds x p)) τ := by
  have e x : ds (x+(A-p)) A=ds x p := by simp [ds]; /-> ⊢ (x.ofLp 0 + (A.ofLp 0 - p.ofLp 0) - A.ofLp 0) ^ 2 + (x.ofLp 1 + (A.ofLp 1 - p.ofLp 1) - A.ofLp 1) ^ 2 + (x.ofLp 2 + (A.ofLp 2 - p.ofLp 2) - A.ofLp 2) ^ 2 = (x.ofLp 0 - p.ofLp 0) ^ 2 + (x.ofLp 1 - p.ofLp 1) ^ 2 + (x.ofLp 2 - p.ofLp 2) ^ 2 -/ ring
  simpa [e] using simil h (.refl _ _) one_pos (A-p)
lemma near {a b A B p s t} (h : QQ a (fun x => C.f (ds x A)+O.f (ds x B)) s) (k : QQ b (fun x => C.f (ds x p)) t) (l : a+b ≤ α)
    (m : 2*(s+t) ≤ G0.f (ds p A)+G1.f (ds p B)+C0) : Good C O G0 G1 α C0 A B p := by
  refine ⟨0,_,(h.add k).mono le_rfl fun f c => ((c.d _ (by fun_prop)).add (c.d _ (by fun_prop))).le (c.d _ (by fun_prop)) fun x => ?_,by linarith⟩
  --> f : Space → ℝ;  c : CS f;  x : Space
  --> ⊢ den (fun x => a) (fun x => C.f (ds x A) + O.f (ds x B)) f x + den (fun x => b) (fun x => C.f (ds x p)) f x ≤ den (fun x => α) (fun x => C.f (ds x A) + O.f (ds x B) + C.f (ds x p) - 0) f x
  simp only [den,← mul_sum]; /-> ⊢ (a * ∑ i, pd i f x ^ 2) / 2 - (C.f (ds x A) + O.f (ds x B)) * f x ^ 2 + ((b * ∑ i, pd i f x ^ 2) / 2 - C.f (ds x p) * f x ^ 2) ≤ (α * ∑ i, pd i f x ^ 2) / 2 - (… - 0) * f x ^ 2 -/ linear_combination (∑ k, pd k f x^2)/2*l
lemma far {A B p : Space} {s t a d L r : ℝ} (a0 : 0≤α) (h : QQ α (fun x => C.f (ds x A)+O.f (ds x B)) s) (k : QQ α (fun x => C.f (ds x p)) t)
    (l : 0<L) (ld : 1<L*d) (ap : 0<a) (hA : ‖A‖≤r) (hB : ‖B‖≤r) (hp : r+2*a+d ≤ ‖p‖)
    (m : 2*(s+t)+20*(α*(π/2*L)^2/2+C.f (a^2)+O.f (a^2)) ≤ C0) : Good C O G0 G1 α C0 A B p := by
  obtain ⟨g,c,gd,g1,g0⟩ := plateau 0 (r+a) l ld
  --> g : ℝ → ℝ;  c : ContDiff ℝ 1 g;  gd : ∀ (x : ℝ), |deriv g x| ≤ L
  --> g1 : ∀ (x : ℝ), |x - 0| ≤ r + a → g x = 1;  g0 : ∀ (x : ℝ), r + a + d ≤ |x - 0| → g x = 0
  have d0 : 0<d := by nlinarith
  obtain ⟨n,n1,n2⟩ := exists_dual_vector ℝ p (by linarith [norm_nonneg A])
  --> n : StrongDual ℝ Space;  n1 : ‖n‖ = 1;  n2 : n p = ↑‖p‖
  have nl x : |n x| ≤ ‖x‖ := by simpa [n1] using n.le_opNorm x
  have nd x y (h : a ≤ |n x-n y|) : a^2 ≤ ds x y := by rw [dsn]; gcongr; /-> ⊢ a ≤ ‖x - y‖ -/ exact h.trans (map_sub n x y ▸ nl _)
  let θ : Fn := fun x => π/2*g (n x)
  have ct : ContDiff ℝ 1 θ := by unfold θ; /-> ⊢ ContDiff ℝ 1 fun x => π / 2 * g (n x) -/ fun_prop
  have cs {m f : Fn} (a : ContDiff ℝ 1 m) (h : CS f) : CS fun x => m x*f x := ⟨a.mul h.1,h.2.mul_left⟩
  refine ⟨_,_,((h.cut ct.sin fun _ => abs_sin_le_one _).add (k.cut ct.cos fun _ => abs_cos_le_one _)).mono le_rfl fun f q =>
    (((cs ct.sin q).d _ (by fun_prop)).add ((cs ct.cos q).d _ (by fun_prop))).le (q.d _ (by fun_prop)) fun x => ?_,m.trans (by linarith [G0.p (ds p A),G1.p (ds p B)])⟩
  --> f : Space → ℝ;  q : CS f;  x : Space
  --> ⊢ den (fun x => α) (fun x => C.f (ds x A) + O.f (ds x B)) (fun x => sin (θ x) * f x) x + den (fun x => α) (fun x => C.f (ds x p)) (fun x => cos (θ x) * f x) x ≤ den (fun x => α) (fun x => C.f (ds x A) + O.f (ds x B) + C.f (ds x p) - (α * (π / 2 * L) ^ 2 / 2 + C.f (a ^ 2) + O.f (a ^ 2))) f x
  have t1 : ∑ k, pd k θ x^2 ≤ (π/2*L)^2 := by
    have e k : pd k θ x=_ := pd_comp n.contDiff ((c.differentiable (by simp) (n x)).hasDerivAt.const_mul (π/2)) k
    --> e : ∀ (k : Fin 3), pd k θ x = π / 2 * deriv g (n x) * pd k (⇑n) x
    have : ∑ k, pd k n x^2=1 := by simpa [pd,ee,n1] using ((EuclideanSpace.basisFun (Fin 3) ℝ).norm_dual n).symm
    simp only [e,mul_pow,← mul_sum,this,mul_one]; rw [← sq_abs (deriv _ _)]; gcongr; /-> ⊢ |deriv g (n x)| ≤ L -/ exact gd _
  have t2 (P : Pot) (R) (h : ‖R‖≤r) : cos (θ x)^2*P.f (ds x R) ≤ cos (θ x)^2*P.f (a^2) := by
    by_cases k : |n x| ≤ r+a
    --> k : |n x| ≤ r + a
    · simp [θ,g1 _ (by simpa using k)]
    --> k : ¬|n x| ≤ r + a
    · exact mul_le_mul_of_nonneg_left (P.a (nd _ _ (by linarith [abs_sub_abs_le_abs_sub (n x) (n R),nl R]))) (sq_nonneg _)
  have t3 : sin (θ x)^2*C.f (ds x p) ≤ sin (θ x)^2*C.f (a^2) := by
    by_cases k : r+a+d ≤ |n x|
    --> k : r + a + d ≤ |n x|
    · simp [θ,g0 _ (by simpa using k)]
    --> k : ¬r + a + d ≤ |n x|
    · exact mul_le_mul_of_nonneg_left (C.a (nd _ _ (by simp at n2; linarith [le_abs_self (n x),neg_le_abs (n x-n p)]))) (sq_nonneg _)
  have t4 := add_le_add (add_le_add (t2 C A hA) (t2 O B hB)) t3
  --> t4 : cos (θ x) ^ 2 * C.f (ds x A) + cos (θ x) ^ 2 * O.f (ds x B) + sin (θ x) ^ 2 * C.f (ds x p) ≤ cos (θ x) ^ 2 * C.f (a ^ 2) + cos (θ x) ^ 2 * O.f (a ^ 2) + sin (θ x) ^ 2 * C.f (a ^ 2)
  simp only [den,pd_mul ct.sin q.1,pd_mul ct.cos q.1,pd_comp ct (hasDerivAt_sin _),pd_comp ct (hasDerivAt_cos _)]
  --> ⊢ (∑ x_1, α * (cos (θ x) * pd x_1 θ x * f x + sin (θ x) * pd x_1 f x) ^ 2) / 2 - (C.f (ds x A) + O.f (ds x B)) * (sin (θ x) * f x) ^ 2 + ((∑ x_1, α * (-sin (θ x) * pd x_1 θ x * f x + cos (θ x) * pd x_1 f x) ^ 2) / 2 - C.f (ds x p) * (cos (θ x) * f x) ^ 2) ≤ (∑ x_1, α * pd x_1 f x ^ 2) / 2 - (… - …) * f x ^ 2
  simp only [Fin.sum_univ_three] at t1 ⊢
  --> t1 : pd 0 θ x ^ 2 + pd 1 θ x ^ 2 + pd 2 θ x ^ 2 ≤ (π / 2 * L) ^ 2  ⊢ (long)
  linear_combination f x^2*t4+α*f x^2/2*t1+f x^2*sin (θ x)^2*O.p (a^2)+(α/2*(pd 0 f x^2+pd 1 f x^2+pd 2 f x^2+f x^2*(pd 0 θ x^2+pd 1 θ x^2+pd 2 θ x^2))+f x^2*(C.f (a^2)+O.f (a^2)-C.f (ds x A)-O.f (ds x B)-C.f (ds x p)))*sin_sq_add_cos_sq (θ x)
lemma axial {a b} (h : ∀ y z, 0≤y → Good C O G0 G1 α C0 (vy 0 a) (vy 0 b) (vy y z)) (p) : Good C O G0 G1 α C0 (vy 0 a) (vy 0 b) p := by
  let w : ℂ := ⟨p 1,p 0⟩
  have e z : rot 2 w.arg (vy 0 z)=vy 0 z := by apply sext <;> simp [rota,rotf,vy]
  have c : ‖w‖*cos w.arg=p 1 := w.norm_mul_cos_arg
  have s : ‖w‖*sin w.arg=p 0 := w.norm_mul_sin_arg
  have k : rot 2 w.arg p=vy ‖w‖ (p 2) := by
    have := sin_sq_add_cos_sq w.arg
    --> this : sin w.arg ^ 2 + cos w.arg ^ 2 = 1
    apply sext <;> simp [rota,rotf,vy] <;> grind
  exact .iso (rot 2 w.arg) (by rw [e,e,k]; /-> ⊢ Good C O G0 G1 α C0 (vy 0 a) (vy 0 b) (vy ‖w‖ (p.ofLp 2)) -/ exact h _ _ (norm_nonneg _))
end
end
section
section
open Function (update)
variable {n : ℕ}
local notation "XX" => Fin n → Space
lemma slE (i : Fin (n+1)) : ∃ e : Space×(Fin n → Space) ≃ᵐ (Fin (n+1) → Space), MeasurePreserving e (volume.prod volume) ∧ ∀ z y, e (z,y)=update (i.insertNth 0 y) i z :=
  ⟨_,(volume_preserving_piFinSuccAbove (fun _ => Space) i).symm,fun z y => by simp; /-> ⊢ (Fin.insertNthEquiv (fun x => Space) i) (z, y) = i.insertNth z y -/ rfl⟩
lemma sl_le (i : Fin n) {F G : (XX) → ℝ} {a b} (f : HI volume F a) (g : HI volume G b) (h : ∀ x, ∫ z, F (update x i z) ≤ ∫ z, G (update x i z)) : a ≤ b := by
  rcases n with _|n; /-> i : Fin 0;  F G : (Fin 0 → Space) → ℝ;  h : ∀ (x : Fin 0 → Space), ∫ (z : Space), F (update x i z) ≤ ∫ (z : Space), G (update x i z) -/ exact i.elim0
  --> i : Fin (n + 1);  F G : (Fin (n + 1) → Space) → ℝ
  --> h : ∀ (x : Fin (n + 1) → Space), ∫ (z : Space), F (update x i z) ≤ ∫ (z : Space), G (update x i z)
  obtain ⟨e,m,k⟩ := slE i
  --> e : Space × (Fin n → Space) ≃ᵐ (Fin (n + 1) → Space)
  --> m : MeasurePreserving (⇑e) (volume.prod volume) volume
  --> k : ∀ (z : Space) (y : Fin n → Space), e (z, y) = update (i.insertNth 0 y) i z
  have p : Integrable (fun x => F (e x)) _ := m.integrable_comp_of_integrable f.1
  --> p : Integrable (fun x => F (e x)) (volume.prod volume)
  have q : Integrable (fun x => G (e x)) _ := m.integrable_comp_of_integrable g.1
  --> q : Integrable (fun x => G (e x)) (volume.prod volume)
  rw [← f.2,← g.2,← m.integral_comp',← m.integral_comp',integral_prod_symm _ p,integral_prod_symm _ q]
  --> ⊢ ∫ (y : Fin n → Space) (x : Space), F (e (x, y)) ≤ ∫ (y : Fin n → Space) (x : Space), G (e (x, y))
  exact integral_mono p.integral_prod_right q.integral_prod_right fun y => by simp only [k]; /-> y : Fin n → Space  ⊢ ∫ (x : Space), F (update (i.insertNth 0 y) i x) ≤ ∫ (x : Space), G (update (i.insertNth 0 y) i x) -/ exact h _
lemma sl_eq (i : Fin n) {F G : (XX) → ℝ} {b} (f : Integrable F) (g : HI volume G b) (h : ∀ x, ∫ z, F (update x i z)=∫ z, G (update x i z)) : HI volume F b :=
  ⟨f,le_antisymm (sl_le i (hi f) g fun x => (h x).le) (sl_le i g (hi f) fun x => (h x).ge)⟩
lemma sl_i (i : Fin n) {F G : (XX) → ℝ} (f : Measurable F) (g : Integrable G) (h : ∀ x, Integrable (fun z => F (update x i z)) ∧ ∫ z, |F (update x i z)| ≤ ∫ z, G (update x i z)) : Integrable F := by
  rcases n with _|n; /-> i : Fin 0;  F G : (Fin 0 → Space) → ℝ;  h : ∀ (x : Fin 0 → Space), … -/ exact i.elim0
  --> i : Fin (n + 1);  F G : (Fin (n + 1) → Space) → ℝ;  h : ∀ (x : Fin (n + 1) → Space), …
  obtain ⟨e,m,k⟩ := slE i
  --> e : Space × (Fin n → Space) ≃ᵐ (Fin (n + 1) → Space)
  --> m : MeasurePreserving (⇑e) (volume.prod volume) volume
  --> k : ∀ (z : Space) (y : Fin n → Space), e (z, y) = update (i.insertNth 0 y) i z
  have s := (f.comp e.measurable).stronglyMeasurable
  --> s : StronglyMeasurable (F ∘ ⇑e)
  rw [← m.integrable_comp_emb e.measurableEmbedding,integrable_prod_iff' s.aestronglyMeasurable]
  --> ⊢ (∀ᵐ (y : Fin n → Space), Integrable (fun x => (F ∘ ⇑e) (x, y)) volume) ∧ Integrable (fun y => ∫ (x : Space), ‖(F ∘ ⇑e) (x, y)‖ ∂volume) volume
  refine ⟨ae_of_all _ fun y => by simp only [Function.comp,k]; exact (h _).1,(m.integrable_comp_of_integrable g).integral_prod_right.mono' s.norm.integral_prod_left'.aestronglyMeasurable (ae_of_all _ fun y => ?_)⟩
  --> y : Fin n → Space  ⊢ ‖∫ (x : Space), ‖(F ∘ ⇑e) (x, y)‖ ∂volume‖ ≤ ∫ (x : Space), (G ∘ ⇑e) (x, y)
  rw [norm_of_nonneg (by positivity)]; simp only [Function.comp,k]; /-> ⊢ ∫ (x : Space), ‖F (update (i.insertNth 0 y) i x)‖ ∂volume ≤ ∫ (x : Space), G (update (i.insertNth 0 y) i x) -/ exact (h _).2
lemma sl_ae (i : Fin n) (R : (XX) → Space) (c : Continuous R) (h : ∀ x z, R (update x i z)=R x) : ∀ᵐ x : XX, x i≠R x := by
  rcases n with _|n; /-> i : Fin 0;  R : (Fin 0 → Space) → Space;  h : ∀ (x : Fin 0 → Space) (z : Space), R (update x i z) = R x  ⊢ ∀ᵐ (x : Fin 0 → Space), x i ≠ R x -/ exact i.elim0
  --> i : Fin (n + 1);  R : (Fin (n + 1) → Space) → Space
  --> h : ∀ (x : Fin (n + 1) → Space) (z : Space), R (update x i z) = R x
  --> ⊢ ∀ᵐ (x : Fin (n + 1) → Space), x i ≠ R x
  obtain ⟨e,m,k⟩ := slE i
  --> e : Space × (Fin n → Space) ≃ᵐ (Fin (n + 1) → Space)
  --> m : MeasurePreserving (⇑e) (volume.prod volume) volume
  --> k : ∀ (z : Space) (y : Fin n → Space), e (z, y) = update (i.insertNth 0 y) i z
  have s : MeasurableSet {x : Fin (n+1) → Space | x i=R x} := (isClosed_eq (by fun_prop) c).measurableSet
  simp only [ae_iff,not_not]
  --> ⊢ volume {a | a i = R a} = 0
  rw [← m.measure_preimage_equiv,Measure.prod_apply_symm (e.measurable s)]
  --> ⊢ ∫⁻ (y : Fin n → Space), volume ((fun x => (x, y)) ⁻¹' ⇑e ⁻¹' {x | x i = R x}) ∂volume = 0
  simp only [Set.preimage,Set.mem_setOf_eq,k,h]; /-> ⊢ ∫⁻ (y : Fin n → Space), volume {x | update (i.insertNth 0 y) i x i = R (i.insertNth 0 y)} ∂volume = 0 -/ simp
def PD (i : Fin n) (k : Fin 3) (ψ : (XX) → ℝ) (x : XX) := fderiv ℝ ψ x (Pi.single i (ee k))
lemma pdu {ψ : (XX) → ℝ} (c : ContDiff ℝ 1 ψ) (x i k z) : pd k (fun z => ψ (update x i z)) z=PD i k ψ (update x i z) := by
  refine (congrArg (· (ee k)) ((c.differentiable (by simp) _).hasFDerivAt.comp z (hasFDerivAt_update x z)).fderiv).trans ?_
  --> ⊢ (fderiv ℝ ψ (update x i z) ∘SL ContinuousLinearMap.pi (Pi.single i (ContinuousLinearMap.id ℝ Space))) (ee k) = PD i k ψ (update x i z)
  simp only [PD,ContinuousLinearMap.comp_apply]; congr 1; funext j
  --> j : Fin n
  --> ⊢ (ContinuousLinearMap.pi (Pi.single i (ContinuousLinearMap.id ℝ Space))) (ee k) j = Pi.single i (ee k) j
  by_cases h : j=i <;> simp [h]
lemma cPD {ψ : (XX) → ℝ} (c : ContDiff ℝ 1 ψ) (i k) : Continuous (PD i k ψ) := (c.continuous_fderiv (by simp)).clm_apply continuous_const
lemma csq {f g : Fn} (a : Sq f) (b : Sq g) : (∫ x, f x*g x)^2 ≤ (∫ x, f x^2)*∫ x, g x^2 := by
  have := discrim_le_zero (a:=∫ x, f x^2) (b:=2*∫ x, f x*g x) (c:=∫ x, g x^2) fun c => by
    --> c : ℝ
    --> ⊢ 0 ≤ (∫ (x : Space), f x ^ 2) * (c * c) + (2 * ∫ (x : Space), f x * g x) * c + ∫ (x : Space), g x ^ 2
    have := ((((hi a.integrable_sq).mul (c*c)).add ((hi (imul a b)).mul (2*c))).add (hi b.integrable_sq)).pos fun x => by linarith [sq_nonneg (c*f x+g x)]
    --> this : 0 ≤ ((c * c * ∫ (x : Space), f x ^ 2) + 2 * c * ∫ (x : Space), f x * g x) + ∫ (x : Space), g x ^ 2
    linarith
  --> this : discrim (∫ (x : Space), f x ^ 2) (2 * ∫ (x : Space), f x * g x) (∫ (x : Space), g x ^ 2) ≤ 0
  unfold discrim at this; /-> this : (2 * ∫ (x : Space), f x * g x) ^ 2 - (4 * ∫ (x : Space), f x ^ 2) * ∫ (x : Space), g x ^ 2 ≤ 0 -/ linarith
section
variable {ψ : (Fin n → Space) → ℝ} (c : ContDiff ℝ 1 ψ) (s : HasCompactSupport ψ)
include c s
lemma slC (x i) : CS fun z => ψ (update x i z) := ⟨c.comp (contDiff_update _ x i),s.comp_isClosedEmbedding (isClosedEmbedding_update x i)⟩
lemma iK (i) : Integrable fun x => (∑ k, PD i k ψ x^2)/2 := (integrable_finset_sum _ fun k _ => ((cPD c i k).memLp_of_hasCompactSupport (s.fderiv_apply ℝ _)).integrable_sq).div_const _
lemma iW {w : (XX) → ℝ} (h : Continuous w) : Integrable fun x => w x*ψ x^2 := by
  simp only [sq]; exact (h.mul (c.continuous.mul c.continuous)).integrable_of_hasCompactSupport s.mul_left.mul_left
lemma mhardy (i : Fin n) (R : (XX) → Space) (r : Continuous R) (h : ∀ x z, R (update x i z)=R x) :
    Integrable (fun x => (ds (x i) (R x))⁻¹*ψ x^2) ∧ ∫ x, (ds (x i) (R x))⁻¹*ψ x^2 ≤ 8*∫ x, (∑ k, PD i k ψ x^2)/2 := by
  have k x := hardy ⟨_,csH (slC c s x i).1 (slC c s x i).2⟩ (R x)
  --> k : ∀ (x : Fin n → Space), Integrable (fun x_1 => (ds x_1 (R x))⁻¹ * (↑⟨fun z => ψ (update x i z), ⋯⟩ x_1 * ↑⟨fun z => ψ (update x i z), ⋯⟩ x_1)) volume ∧ ∫ (x_1 : Space), (ds x_1 (R x))⁻¹ * (↑⟨fun z => ψ (update x i z), ⋯⟩ x_1 * ↑⟨fun z => ψ (update x i z), ⋯⟩ x_1) ≤ 8 * (TT ⟨fun z => ψ (update x i z), ⋯⟩) ⟨fun z => ψ (update x i z), ⋯⟩
  simp only [← (hT _ _).2,pdu c,← sq,← integral_const_mul] at k
  --> k : ∀ (x : Fin n → Space), Integrable (fun x_1 => (ds x_1 (R x))⁻¹ * ψ (update x i x_1) ^ 2) volume ∧ ∫ (x_1 : Space), (ds x_1 (R x))⁻¹ * ψ (update x i x_1) ^ 2 ≤ ∫ (a : Space), 8 * ((∑ x_1, PD i x_1 ψ (update x i a) ^ 2) / 2)
  have := c.continuous
  --> this : Continuous ψ
  have I : Integrable (fun x => (ds (x i) (R x))⁻¹*ψ x^2) := sl_i i (by unfold ds; fun_prop) ((iK c s i).const_mul 8) fun x => by
    --> x : Fin n → Space
    --> ⊢ Integrable (fun z => (ds (update x i z i) (R (update x i z)))⁻¹ * ψ (update x i z) ^ 2) volume ∧ ∫ (z : Space), |(ds (update x i z i) (R (update x i z)))⁻¹ * ψ (update x i z) ^ 2| ≤ ∫ (z : Space), 8 * ((∑ k, PD i k ψ (update x i z) ^ 2) / 2)
    simpa only [h,Function.update_self,abs_of_nonneg (mul_nonneg (inv_nonneg.2 (ds0 _ _)) (sq_nonneg _))] using k x
  exact ⟨I,sl_le i (hi I) ((hi (iK c s i)).mul 8) fun x => by simpa only [h,Function.update_self] using (k x).2⟩
lemma iC (i : Fin n) (R : (XX) → Space) (r : Continuous R) (h : ∀ x z, R (update x i z)=R x) (q : ℝ) : Integrable fun x => q/‖x i-R x‖*ψ x^2 := by
  have := c.continuous
  --> this : Continuous ψ
  simp only [div_eq_mul_inv,mul_assoc]
  --> ⊢ Integrable (fun x => q * (‖x i - R x‖⁻¹ * ψ x ^ 2)) volume
  refine (((mhardy c s i R r h).1.add (iW c s (continuous_const (y:=1)))).mono' (Measurable.aestronglyMeasurable (by fun_prop)) (ae_of_all _ fun x => ?_)).const_mul q
  --> x : Fin n → Space
  --> ⊢ ‖‖x i - R x‖⁻¹ * ψ x ^ 2‖ ≤ ((fun x => (ds (x i) (R x))⁻¹ * ψ x ^ 2) + fun x => 1 * ψ x ^ 2) x
  rw [norm_of_nonneg (by positivity)]; simp only [Pi.add_apply,dsn,← inv_pow,← add_mul]; gcongr; /-> ⊢ ‖x i - R x‖⁻¹ ≤ ‖x i - R x‖⁻¹ ^ 2 + 1 -/ nlinarith [sq_nonneg (‖x i-R x‖⁻¹-1)]
lemma iP (up l) : Integrable fun x => (molecule n up l).potential x*ψ x^2 := by
  simp only [molecule,coulomb,add_mul,sum_mul,sub_mul]
  --> ⊢ Integrable (fun x => ∑ x_1, (∑ i < x_1, 1 / ‖x x_1 - x i‖ * ψ x ^ 2 - (List.map (fun n => n.1 / ‖x x_1 - n.2‖) l).sum * ψ x ^ 2) + nuclearRepulsion l * ψ x ^ 2) volume
  refine (integrable_finset_sum _ fun i _ => (integrable_finset_sum _ fun j h => iC c s i (· j) (by fun_prop) (by simp [(Finset.mem_Iio.1 h).ne]) 1).sub ?_).add (iW c s continuous_const)
  --> i : Fin n;  x✝ : i ∈ Finset.univ
  --> ⊢ Integrable (fun x => (List.map (fun n => n.1 / ‖x i - n.2‖) l).sum * ψ x ^ 2) volume
  induction l with
  --> ⊢ Integrable (fun x => (List.map (fun n => n.1 / ‖x i - n.2‖) []).sum * ψ x ^ 2) volume
  | nil => simp
  --> a : ℝ × Space
  --> h : Integrable (fun x => (List.map (fun n => n.1 / ‖x i - n.2‖) l).sum * ψ x ^ 2) volume
  --> ⊢ Integrable (fun x => (List.map (fun n => n.1 / ‖x i - n.2‖) (a :: l)).sum * ψ x ^ 2) volume
  | cons a l h => simp only [List.map_cons,List.sum_cons,add_mul]; /-> ⊢ Integrable (fun x => a.1 / ‖x i - a.2‖ * ψ x ^ 2 + (List.map (fun n => n.1 / ‖x i - n.2‖) l).sum * ψ x ^ 2) volume -/ exact (iC c s i _ continuous_const (fun _ _ => rfl) _).add h
lemma fermi {up} (p : Pauli up ψ) (o : ∫ x, ψ x^2=1) {d : Fn} (dc : Continuous d) (d2 : Sq d) :
    ∃ a : Fin n → ℝ, (∀ i, HI volume (fun x => d (x i)*(∫ z, d z*ψ (update x i z))*ψ x) (a i)) ∧ ∑ i, a i ≤ 2*∫ x, d x^2 := by
  have pc := c.continuous
  --> pc : Continuous ψ
  have p2 : MemLp ψ 2 volume := pc.memLp_of_hasCompactSupport s
  set N := ∫ x, d x^2 with hN
  --> ⊢ ∃ a, … ∧ ∑ i, a i ≤ 2 * N
  have N0 : 0≤N := by positivity
  let φ (i) (x : XX) := d (x i)*∫ z, d z*ψ (update x i z)
  have m i : Measurable (φ i) := Measurable.mul (by fun_prop) (StronglyMeasurable.integral_prod_right' (f:=fun q : (XX)×Space => d q.2*ψ (update q.1 i q.2)) (Continuous.stronglyMeasurable (by fun_prop))).measurable
  have u i x z : φ i (update x i z)=d z*∫ z, d z*ψ (update x i z) := by simp [φ]
  have l i : MemLp (φ i) 2 volume := (memLp_two_iff_integrable_sq (m i).aestronglyMeasurable).2 (sl_i i ((m i).pow_const 2) (p2.integrable_sq.const_mul (N*N)) fun x => by
    --> i : Fin n;  x : Fin n → Space
    --> ⊢ Integrable (fun z => φ i (update x i z) ^ 2) volume ∧ ∫ (z : Space), |φ i (update x i z) ^ 2| ≤ ∫ (z : Space), N * N * ψ (update x i z) ^ 2
    simp only [abs_sq]; simp only [u,mul_pow,integral_mul_const,integral_const_mul,mul_assoc]
    --> ⊢ Integrable (fun z => d z ^ 2 * (∫ (z : Space), d z * ψ (update x i z)) ^ 2) volume ∧ (∫ (a : Space), d a ^ 2) * (∫ (z : Space), d z * ψ (update x i z)) ^ 2 ≤ N * (N * ∫ (a : Space), ψ (update x i a) ^ 2)
    exact ⟨d2.integrable_sq.mul_const _,mul_le_mul_of_nonneg_left (csq d2 (csH (slC c s x i).1 (slC c s x i).2).2.1) N0⟩)
  let a i := ∫ x, φ i x*ψ x
  have A i : HI volume (fun x => φ i x*ψ x) (a i) := hi ((l i).integrable_mul p2)
  have B (i j : Fin n) (h : i.1<up ↔ j.1<up) : HI volume (fun x => φ i x*φ j x) (if i=j then N*a i else 0) := by
    split_ifs with e
    --> e : i = j  ⊢ HI volume (fun x => φ i x * φ j x) (N * a i)
    · subst e
      --> h : ↑i < up ↔ ↑i < up  ⊢ HI volume (fun x => φ i x * φ i x) (N * a i)
      refine sl_eq i ((l i).integrable_mul (l i)) ((A i).mul N) fun x => ?_
      --> x : Fin n → Space
      --> ⊢ ∫ (z : Space), φ i (update x i z) * φ i (update x i z) = ∫ (z : Space), N * (φ i (update x i z) * ψ (update x i z))
      simp only [u,← sq,mul_pow,mul_right_comm (d _) _ (ψ _),integral_mul_const,integral_const_mul,← hN]
    --> e : ¬i = j  ⊢ HI volume (fun x => φ i x * φ j x) 0
    refine sl_eq i (G:=fun _ => 0) ((l i).integrable_mul (l j)) ⟨integrable_zero _ _ _,by simp⟩ fun x => ?_
    --> x : Fin n → Space  ⊢ ∫ (z : Space), φ i (update x i z) * φ j (update x i z) = ∫ (z : Space), 0
    let F (z w : Space) := d z*(d w*ψ (update (update x i z) j w))
    have an z w : F z w= -F w z := by
      have : update (update x i z) j w=update (update x i w) j z ∘ Equiv.swap i j := by funext k; simp only [Function.comp,Function.update_apply,Equiv.swap_apply_def]; /-> k : Fin n  ⊢ (if k = j then w else if k = i then z else x k) = if (if k = i then j else if k = j then i else k) = j then z else if (if k = i then j else if k = j then i else k) = i then w else x (if k = i then j else if k = j then i else k) -/ grind
      simp only [F]; rw [this,p i j e h]; /-> ⊢ d z * (d w * -ψ (update (update x i w) j z)) = -(d w * (d z * ψ (update (update x i w) j z))) -/ ring
    have sw := integral_integral_swap_of_hasCompactSupport (f:=F) (μ:=volume) (ν:=volume) (by unfold Function.uncurry F; /-> ⊢ Continuous fun a => d a.1 * (d a.2 * ψ (update (update x i a.1) j a.2)) -/ fun_prop)
      (.intro (s.isCompact.image (f:=fun x => (x i,x j)) (by fun_prop)) fun q k => by
        --> q : Space × Space;  k : q ∉ (fun x => (x i, x j)) '' tsupport ψ  ⊢ Function.uncurry F q = 0
        have : ψ (update (update x i q.1) j q.2)=0 := image_eq_zero_of_notMem_tsupport fun h => k ⟨_,h,by simp [e]⟩
        simp [Function.uncurry,F,this])
    --> sw : ∫ (x : Space) (y : Space), F x y = ∫ (y : Space) (x : Space), F x y
    have z : ∫ z, ∫ w, F z w=0 := by
      conv_rhs at sw => enter [2,w,2,z]; rw [an]
      --> sw : ∫ (x : Space) (y : Space), F x y = ∫ (w : Space) (z : Space), -F w z
      simp only [integral_neg] at sw; /-> sw : ∫ (x : Space) (y : Space), F x y = -∫ (x : Space) (y : Space), F x y -/ linarith
    trans (d (x j)*∫ z, d z*ψ (update x i z))*∫ z, ∫ w, F z w
    --> ⊢ … = (d (x j) * ∫ (z : Space), d z * ψ (update x i z)) * ∫ (z : Space) (w : Space), F z w
    · rw [← integral_const_mul]; congr 1; ext z; simp [φ,F,integral_const_mul,Ne.symm e]; /-> z : Space  ⊢ (d z * …) * (d (x j) * ∫ (z_1 : Space), d z_1 * ψ (update (update x i z) j z_1)) = (d (x j) * ∫ (z : Space), d z * ψ (update x i z)) * (d z * ∫ (a : Space), d a * ψ (update (update x i z) j a)) -/ ring
    --> ⊢ (d (x j) * ∫ (z : Space), d z * ψ (update x i z)) * ∫ (z : Space) (w : Space), F z w = ∫ (z : Space), 0
    · simp [z]
  have K (S : Finset (Fin n)) (h : ∀ i ∈ S, ∀ j ∈ S, (i.1<up ↔ j.1<up)) : ∑ i ∈ S, a i ≤ N := by
    have k (t : ℝ) := ((((hi p2.integrable_sq).mul (t^2)).sub ((HI.sum S fun i _ => A i).mul (2*t))).add (HI.sum S fun i u => HI.sum S fun j v => B i j (h i u j v))).pos fun x => by
      --> t : ℝ;  x : Fin n → Space
      --> ⊢ 0 ≤ t ^ 2 * ψ x ^ 2 - 2 * t * ∑ i ∈ S, φ i x * ψ x + ∑ i ∈ S, ∑ i_1 ∈ S, φ i x * φ i_1 x
      simp only [← mul_sum,← sum_mul]; /-> ⊢ 0 ≤ t ^ 2 * ψ x ^ 2 - 2 * t * ((∑ i ∈ S, φ i x) * ψ x) + (∑ i ∈ S, φ i x) * ∑ i ∈ S, φ i x -/ linarith [sq_nonneg (t*ψ x-∑ i ∈ S, φ i x)]
    --> k : ∀ (t : ℝ), 0 ≤ (t ^ 2 * ∫ (x : Fin n → Space), ψ x ^ 2) - 2 * t * ∑ i ∈ S, a i + ∑ i ∈ S, ∑ i_1 ∈ S, if i = i_1 then N * a i else 0
    have k := k (∑ i ∈ S, a i)
    --> k : 0 ≤ ((∑ i ∈ S, a i) ^ 2 * ∫ (x : Fin n → Space), ψ x ^ 2) - (2 * ∑ i ∈ S, a i) * ∑ i ∈ S, a i + …
    simp [o,← mul_sum] at k; /-> k : 0 ≤ (∑ i ∈ S, a i) ^ 2 - (2 * ∑ i ∈ S, a i) * ∑ i ∈ S, a i + N * ∑ i ∈ S, a i -/ nlinarith
  refine ⟨a,A,?_⟩
  --> ⊢ ∑ i, a i ≤ 2 * N
  rw [← Finset.sum_filter_add_sum_filter_not _ (fun i : Fin n => i.1<up),two_mul]
  --> ⊢ ∑ x with ↑x < up, a x + ∑ x with ¬↑x < up, a x ≤ N + N
  exact add_le_add (K _ (by simp; omega)) (K _ (by simp; /-> ⊢ ∀ (i : Fin n), up ≤ ↑i → ∀ (j : Fin n), up ≤ ↑j → (↑i < up ↔ ↑j < up) -/ omega))
end
lemma lower {up l} {ψ : (XX) → ℝ} (h : (molecule n up l).IsState ψ) {α τ η E : ℝ} {w} (q : QQ α w τ) (wc : Continuous w) (e0 : 0≤η) (e1 : α+24*η ≤ 1) (R : Fin 3 → Space)
    (b : ∀ x : XX, (∀ i j, j < i → x i≠x j) → (∀ i k, x i≠R k) → E ≤ (molecule n up l).potential x+∑ i, (w (x i)+η*∑ k, (ds (x i) (R k))⁻¹)) :
    E-2*τ ≤ (molecule n up l).energy ψ := by
  obtain ⟨c,s,p,o⟩ := h
  --> c : ContDiff ℝ (↑⊤) ψ;  s : HasCompactSupport ψ;  p : (molecule n up l).Allowed ψ
  --> o : ∫ (x : Fin n → Space), ψ x ^ 2 = 1
  have c : ContDiff ℝ 1 ψ := c.of_le (by simp)
  obtain ⟨ι,_,d,d1,d2,d3⟩ := q
  --> ι : Type;  w✝ : Fintype ι;  d : ι → Space → ℝ;  d1 : ∀ (i : ι), Continuous (d i) ∧ Sq (d i)
  --> d2 : ∑ i, ∫ (x : Space), d i x ^ 2 ≤ τ
  --> d3 : ∀ (f : Space → ℝ), CS f → 0 ≤ Fm (fun x => α) w f + ∑ i, (∫ (x : Space), d i x * f x) ^ 2
  choose a A B using fun k => fermi c s p o (d1 k).1 (d1 k).2
  --> a : ι → Fin n → ℝ
  --> A : ∀ (k : ι) (i : Fin n), HI volume (fun x => (d k (x i) * ∫ (z : Space), d k z * ψ (update x i z)) * ψ x) (a k i)
  --> B : ∀ (k : ι), ∑ i, a k i ≤ 2 * ∫ (x : Space), d k x ^ 2
  have K i := hi (iK c s i)
  --> K : ∀ (i : Fin n), HI volume (fun x => (∑ k, PD i k ψ x ^ 2) / 2) (∫ (x : Fin n → Space), (∑ k, PD i k ψ x ^ 2) / 2)
  have V (i : Fin n) := hi (iW c s (w:=fun x => w (x i)) (by fun_prop))
  --> V : ∀ (i : Fin n), HI volume (fun x => w (x i) * ψ x ^ 2) (∫ (x : Fin n → Space), w (x i) * ψ x ^ 2)
  have H i k := mhardy c s i (fun _ => R k) continuous_const fun _ _ => rfl
  --> H : ∀ (i : Fin n) (k : Fin 3), Integrable (fun x => (ds (x i) (R k))⁻¹ * ψ x ^ 2) volume ∧ ∫ (x : Fin n → Space), (ds (x i) (R k))⁻¹ * ψ x ^ 2 ≤ 8 * ∫ (x : Fin n → Space), (∑ k, PD i k ψ x ^ 2) / 2
  have u i := sl_le i ((HI.sum Finset.univ fun k _ => A k i).mul (-1)) (((K i).mul α).sub (V i)) fun x => by
    --> i : Fin n;  x : Fin n → Space
    --> ⊢ ∫ (z : Space), -1 * ∑ i_1, (d i_1 (update x i z i) * ∫ (z_1 : Space), d i_1 z_1 * ψ (update (update x i z) i z_1)) * ψ (update x i z) ≤ ∫ (z : Space), α * ((∑ k, PD i k ψ (update x i z) ^ 2) / 2) - w (update x i z i) * ψ (update x i z) ^ 2
    have C := slC c s x i
    --> C : CS fun z => ψ (update x i z)
    have := d3 _ C
    --> this : 0 ≤ (Fm (fun x => α) w fun z => ψ (update x i z)) + ∑ i_1, (∫ (x_1 : Space), d i_1 x_1 * ψ (update x i x_1)) ^ 2
    simp only [Fm,den,pdu c,← mul_sum,mul_div_assoc] at this
    --> this : 0 ≤ (∫ (x_1 : Space), α * ((∑ i_1, PD i i_1 ψ (update x i x_1) ^ 2) / 2) - w x_1 * ψ (update x i x_1) ^ 2) + …
    simp only [Function.update_self,Function.update_idem,mul_right_comm (d _ _) _ (ψ _)]
    --> ⊢ ∫ (z : Space), -1 * ∑ x_1, d x_1 z * ψ (update x i z) * ∫ (z : Space), d x_1 z * ψ (update x i z) ≤ ∫ (z : Space), … - w z * ψ (update x i z) ^ 2
    rw [integral_const_mul,integral_finset_sum _ fun k _ => (imul (d1 k).2 (csH C.1 C.2).2.1).mul_const _]
    --> ⊢ -1 * ∑ i_1, ∫ (a : Space), d i_1 a * ψ (update x i a) * ∫ (z : Space), d i_1 z * ψ (update x i z) ≤ …
    simp only [integral_mul_const,← sq]; /-> ⊢ -1 * ∑ x_1, (∫ (z : Space), d x_1 z * ψ (update x i z)) ^ 2 ≤ … -/ linarith
  --> u : ∀ (i : Fin n), -1 * ∑ i_1, a i_1 i ≤ (α * ∫ (x : Fin n → Space), (∑ k, PD i k ψ x ^ 2) / 2) - ∫ (x : Fin n → Space), w (x i) * ψ x ^ 2
  have P := hi (iP c s up l)
  --> P : HI volume (fun x => (molecule n up l).potential x * ψ x ^ 2) (∫ (x : Fin n → Space), (molecule n up l).potential x * ψ x ^ 2)
  have T := P.add (HI.sum Finset.univ fun i _ => (V i).add ((HI.sum Finset.univ fun k _ => hi (H i k).1).mul η))
  --> T : HI volume (fun x => (molecule n up l).potential x * ψ x ^ 2 + ∑ i, (w (x i) * ψ x ^ 2 + η * ∑ i_1, (ds (x i) (R i_1))⁻¹ * ψ x ^ 2)) ((∫ (x : Fin n → Space), (molecule n up l).potential x * ψ x ^ 2) + ∑ i, ((∫ (x : Fin n → Space), w (x i) * ψ x ^ 2) + η * ∑ i_1, ∫ (x : Fin n → Space), (ds (x i) (R i_1))⁻¹ * ψ x ^ 2))
  have x1 : ∀ᵐ x : XX, ∀ i j, j < i → x i≠x j := by
    simp only [ae_all_iff]; /-> ⊢ ∀ (i i_1 : Fin n), i_1 < i → ∀ᵐ (a : Fin n → Space), a i ≠ a i_1 -/ exact fun i j h => sl_ae i (· j) (by fun_prop) (by simp [h.ne])
  have x2 : ∀ᵐ x : XX, ∀ i k, x i≠R k := by
    simp only [ae_all_iff]; /-> ⊢ ∀ (i : Fin n) (i_1 : Fin 3), ∀ᵐ (a : Fin n → Space), a i ≠ R i_1 -/ exact fun i k => sl_ae i _ continuous_const fun _ _ => rfl
  have m := integral_mono_ae (iW c s (continuous_const (y:=E))) T.1 (by
    --> ⊢ (fun x => E * ψ x ^ 2) ≤ᵐ[volume] fun x => (molecule n up l).potential x * ψ x ^ 2 + ∑ i, (w (x i) * ψ x ^ 2 + η * ∑ i_1, (ds (x i) (R i_1))⁻¹ * ψ x ^ 2)
    filter_upwards [x1,x2] with x u v
    --> x : Fin n → Space;  u : ∀ (i j : Fin n), j < i → x i ≠ x j;  v : ∀ (i : Fin n) (k : Fin 3), x i ≠ R k
    --> ⊢ E * ψ x ^ 2 ≤ …
    simp only [← sum_mul,← mul_assoc,← add_mul]; gcongr; /-> ⊢ E ≤ (molecule n up l).potential x + ∑ i, (w (x i) + η * ∑ i_1, (ds (x i) (R i_1))⁻¹) -/ exact b x u v)
  --> m : ∫ (x : Fin n → Space), E * ψ x ^ 2 ≤ ∫ (x : Fin n → Space), (molecule n up l).potential x * ψ x ^ 2 + ∑ i, (w (x i) * ψ x ^ 2 + η * ∑ i_1, (ds (x i) (R i_1))⁻¹ * ψ x ^ 2)
  rw [T.2,integral_const_mul,o] at m
  --> m : E * 1 ≤ (∫ (x : Fin n → Space), …) + ∑ i, ((∫ (x : Fin n → Space), w (x i) * ψ x ^ 2) + η * ∑ i_1, ∫ (x : Fin n → Space), (ds (x i) (R i_1))⁻¹ * ψ x ^ 2)
  have e : (molecule n up l).energy ψ=_ := (((HI.sum Finset.univ fun i _ => K i).add P).cg (fun x => by simp [kinetic,molecule,PD,ee,Finset.sum_div]) rfl).2
  --> e : (molecule n up l).energy ψ = (∑ i, ∫ (x : Fin n → Space), (∑ k, PD i k ψ x ^ 2) / 2) + ∫ (x : Fin n → Space), (molecule n up l).potential x * ψ x ^ 2
  have v : ∑ i, ((∫ x, w (x i)*ψ x^2)+η*∑ k, ∫ x, (ds (x i) (R k))⁻¹*ψ x^2) ≤ ∑ i, ((∫ x, (∑ k, PD i k ψ x^2)/2)+∑ k, a k i) := sum_le_sum fun i _ => by
    --> i : Fin n;  x✝ : i ∈ Finset.univ
    --> ⊢ (∫ (x : Fin n → Space), w (x i) * ψ x ^ 2) + η * ∑ k, ∫ (x : Fin n → Space), (ds (x i) (R k))⁻¹ * ψ x ^ 2 ≤ (∫ (x : Fin n → Space), (∑ k, PD i k ψ x ^ 2) / 2) + ∑ k, a k i
    rw [Fin.sum_univ_three]
    --> ⊢ … + η * (((∫ (x : Fin n → Space), (ds (x i) (R 0))⁻¹ * ψ x ^ 2) + ∫ (x : Fin n → Space), (ds (x i) (R 1))⁻¹ * ψ x ^ 2) + ∫ (x : Fin n → Space), (ds (x i) (R 2))⁻¹ * ψ x ^ 2) ≤ …
    linear_combination u i+η*((H i 0).2+(H i 1).2+(H i 2).2)+(∫ x, (∑ k, PD i k ψ x^2)/2)*e1
  have z := sum_le_sum (s:=Finset.univ) fun k _ => B k
  --> z : ∑ i, ∑ i_1, a i i_1 ≤ ∑ i, 2 * ∫ (x : Space), d i x ^ 2
  rw [← mul_sum,sum_comm] at z
  --> z : ∑ y, ∑ x, a x y ≤ 2 * ∑ i, ∫ (x : Space), d i x ^ 2
  conv_rhs at v => rw [sum_add_distrib]
  --> v : … ≤ (∑ x, ∫ (x_1 : Fin n → Space), (∑ k, PD x k ψ x_1 ^ 2) / 2) + ∑ x, ∑ k, a k x
  linarith
lemma tri (f : Fin n → Fin n → ℝ) (h : ∀ i j, f i j=f j i) : ∑ i, ∑ j, f i j=2*∑ i, ∑ j ∈ Finset.Iio i, f i j+∑ i, f i i := by
  have e i j : f i j=(if j < i then f i j else 0)+(if i<j then f j i else 0)+(if i=j then f i j else 0) := by have := h i j; grind
  conv_lhs => enter [2,i,2,j]; rw [e]
  simp only [sum_add_distrib]; rw [sum_comm (f:=fun i j => if i<j then f j i else 0)]
  simp [← Finset.sum_filter,Finset.filter_gt_eq_Iio,two_mul,Finset.filter_eq]
lemma onsager {ι : Type} (s : Finset ι) (q : ι → ℝ) (k : ι → Ga) (g : Fin n → Ga) (h : ∀ i j, j < i → (g i).c≠(g j).c) :
    ∑ i, (∑ a ∈ s, q a*(g i).D (k a)-(g i).D (g i)/2)-(∑ a ∈ s, ∑ b ∈ s, q a*q b*(k a).D (k b))/2 ≤ ∑ i, ∑ j ∈ Finset.Iio i, 1/‖(g i).c-(g j).c‖ := by
  have p := Dpos (Finset.univ.disjSum s) (Sum.elim (fun _ => -1) q) (Sum.elim g k)
  --> p : 0 ≤ ∑ i ∈ Finset.univ.disjSum s, ∑ j ∈ Finset.univ.disjSum s, Sum.elim (fun x => -1) q i * Sum.elim (fun x => -1) q j * (Sum.elim g k i).D (Sum.elim g k j)
  simp [sum_add_distrib,(k _).Ds (g _)] at p
  --> p : 0 ≤ -∑ x ∈ s, ∑ x_1, q x * (g x_1).D (k x) + ∑ x, ∑ x_1, (g x).D (g x_1) + (-∑ x, ∑ x_1 ∈ s, q x_1 * (g x).D (k x_1) + ∑ x ∈ s, ∑ x_1 ∈ s, q x * q x_1 * (k x).D (k x_1))
  rw [tri _ fun i j => Ga.Ds _ _,sum_comm (s:=s) (t:=Finset.univ)] at p
  --> p : 0 ≤ -∑ y, ∑ x ∈ s, q x * (g y).D (k x) + (2 * ∑ i, ∑ j < i, (g i).D (g j) + ∑ i, (g i).D (g i)) + …
  have : ∑ i, ∑ j ∈ Finset.Iio i, (g i).D (g j) ≤ ∑ i, ∑ j ∈ Finset.Iio i, 1/‖(g i).c-(g j).c‖ := sum_le_sum fun i _ => sum_le_sum fun j m => by
    --> i : Fin n;  x✝ : i ∈ Finset.univ;  j : Fin n;  m : j ∈ Finset.Iio i
    --> ⊢ (g i).D (g j) ≤ 1 / ‖(g i).c - (g j).c‖
    rw [one_div,← sqds]; /-> ⊢ (g i).D (g j) ≤ (√(ds (g i).c (g j).c))⁻¹ -/ exact Wle (add_pos (g i).h (g j).h) (dsp (h i j (by simpa using m)))
  rw [sum_sub_distrib,← Finset.sum_div]; /-> ⊢ ∑ x, ∑ a ∈ s, q a * (g x).D (k a) - (∑ i, (g i).D (g i)) / 2 - … ≤ … -/ linarith
lemma cutoff {up l} {ψ : (XX) → ℝ} (c : ContDiff ℝ (⊤:ℕ∞) ψ) (p : Pauli up ψ) {N P E : ℝ} (hN : HI volume (fun x => ψ x^2) N)
    (hK : ∀ i k, Integrable fun x => PD i k ψ x^2) (hP : HI volume (fun x => (molecule n up l).potential x*ψ x^2) P) (n0 : 0<N)
    (h : (∑ i, ∑ k, ∫ x, PD i k ψ x^2)/2+P<E*N) : ∃ φ, (molecule n up l).IsState φ ∧ (molecule n up l).energy φ<E := by
  let b : ContDiffBump (0:Space) := ⟨1,2,one_pos,one_lt_two⟩
  obtain ⟨χ,cc,cs,c0,cp⟩ : ∃ χ : (XX) → ℝ, ContDiff ℝ (⊤:ℕ∞) χ ∧ HasCompactSupport χ ∧ χ 0=1 ∧ ∀ (σ : Equiv.Perm (Fin n)) x, χ (x∘σ)=χ x := by
    refine ⟨fun x => ∏ i, b (x i),contDiff_prod fun i _ => b.contDiff.comp (by fun_prop),.intro (isCompact_univ_pi fun _ => b.hasCompactSupport) fun x k => ?_,?_,fun σ x => Equiv.prod_comp σ fun i => b (x i)⟩
    --> x : Fin n → Space;  k : x ∉ Set.univ.pi fun x => tsupport ↑b  ⊢ ∏ i, ↑b (x i) = 0
    · simp at k; obtain ⟨i,k⟩ := k; /-> i : Fin n;  k : x i ∉ tsupport ↑b -/ exact Finset.prod_eq_zero (Finset.mem_univ i) (image_eq_zero_of_notMem_tsupport k)
    --> ⊢ (fun x => ∏ i, ↑b (x i)) 0 = 1
    · simp [b.one_of_mem_closedBall (Metric.mem_closedBall_self b.rIn_pos.le)]
  have c1 : ContDiff ℝ 1 ψ := c.of_le (by simp)
  have k1 : ContDiff ℝ 1 χ := cc.of_le (by simp)
  have D {B f : (XX) → ℝ} (a : Continuous B) (s : HasCompactSupport B) (i : Integrable f) : ∃ F : ℝ → ℝ, Continuous F ∧ F 0=B 0*∫ x, f x ∧ ∀ t : ℝ, HI volume (fun x => B (t•x)*f x) (F t) := by
    obtain ⟨C,h⟩ := a.bounded_above_of_compact_support s
    --> C : ℝ;  h : ∀ (x : Fin n → Space), ‖B x‖ ≤ C
    have I (t : ℝ) : Integrable fun x => B (t•x)*f x := i.bdd_mul (Continuous.aestronglyMeasurable (by fun_prop)) (ae_of_all _ fun x => h _)
    exact ⟨_,continuous_of_dominated (fun t => (I t).1) (fun t => ae_of_all _ fun x => norm_mul_le_of_le (h _) le_rfl) (i.norm.const_mul C) (ae_of_all _ fun x => by fun_prop),by simp [integral_const_mul],fun t => hi (I t)⟩
  have kk := k1.continuous.mul k1.continuous
  --> kk : Continuous (χ * χ)
  obtain ⟨A,ac,a0,a⟩ := D kk cs.mul_left hN.1
  --> A : ℝ → ℝ;  ac : Continuous A;  a0 : A 0 = (χ * χ) 0 * ∫ (x : Fin n → Space), ψ x ^ 2
  --> a : ∀ (t : ℝ), HI volume (fun x => (χ * χ) (t • x) * ψ x ^ 2) (A t)
  obtain ⟨B,bc,b0,b⟩ := D kk cs.mul_left hP.1
  --> B : ℝ → ℝ;  bc : Continuous B
  --> b0 : B 0 = (χ * χ) 0 * ∫ (x : Fin n → Space), (molecule n up l).potential x * ψ x ^ 2
  --> b : ∀ (t : ℝ), HI volume (fun x => (χ * χ) (t • x) * ((molecule n up l).potential x * ψ x ^ 2)) (B t)
  choose F fc f0 f using fun i k => D kk cs.mul_left (hK i k)
  --> F : Fin n → Fin 3 → ℝ → ℝ;  fc : ∀ (i : Fin n) (k : Fin 3), Continuous (F i k)
  --> f0 : ∀ (i : Fin n) (k : Fin 3), F i k 0 = (χ * χ) 0 * ∫ (x : Fin n → Space), PD i k ψ x ^ 2
  --> f : ∀ (i : Fin n) (k : Fin 3) (t : ℝ), HI volume (fun x => (χ * χ) (t • x) * PD i k ψ x ^ 2) (F i k t)
  choose G gc _ g using fun i k => D ((cPD k1 i k).mul (cPD k1 i k)) (cs.fderiv_apply ℝ _).mul_left hN.1
  --> G : Fin n → Fin 3 → ℝ → ℝ;  gc : ∀ (i : Fin n) (k : Fin 3), Continuous (G i k)
  --> h✝ : ∀ (i : Fin n) (k : Fin 3), G i k 0 = (PD i k χ * PD i k χ) 0 * ∫ (x : Fin n → Space), ψ x ^ 2
  --> g : ∀ (i : Fin n) (k : Fin 3) (t : ℝ), HI volume (fun x => (PD i k χ * PD i k χ) (t • x) * ψ x ^ 2) (G i k t)
  choose H Hc _ hh using fun i k => D ((cPD k1 i k).mul k1.continuous) cs.mul_left (((memLp_two_iff_integrable_sq c.continuous.aestronglyMeasurable).2 hN.1).integrable_mul ((memLp_two_iff_integrable_sq (cPD c1 i k).aestronglyMeasurable).2 (hK i k)))
  --> H : Fin n → Fin 3 → ℝ → ℝ;  Hc : ∀ (i : Fin n) (k : Fin 3), Continuous (H i k)
  --> h✝ : ∀ (i : Fin n) (k : Fin 3), H i k 0 = (PD i k χ * χ) 0 * ∫ (x : Fin n → Space), (ψ * PD i k ψ) x
  --> hh : ∀ (i : Fin n) (k : Fin 3) (t : ℝ), HI volume (fun x => (PD i k χ * χ) (t • x) * (ψ * PD i k ψ) x) (H i k t)
  have e1 : ∀ᶠ t in 𝓝 (0:ℝ), 1/2*(∑ i, ∑ k, (F i k t+t^2*G i k t+2*t*H i k t))+B t<E*A t := ContinuousAt.eventually_lt (Continuous.continuousAt (by fun_prop)) (by fun_prop) (by simp [f0,a0,b0,c0,hN.2,hP.2]; /-> ⊢ (2⁻¹ * ∑ x, ∑ x_1, ∫ (x_2 : Fin n → Space), PD x x_1 ψ x_2 ^ 2) + P < E * N -/ linarith)
  obtain ⟨t,t0,e,e'⟩ := (e1.and (continuousAt_const.eventually_lt ac.continuousAt (show 0<A 0 by simpa [a0,c0,hN.2]))).exists_gt
  --> t : ℝ;  t0 : 0 < t
  --> e : 1 / 2 * ∑ i, ∑ k, (F i k t + t ^ 2 * G i k t + 2 * t * H i k t) + B t < E * A t;  e' : 0 < A t
  obtain ⟨r,hr⟩ : ∃ r, r^2=(A t)⁻¹ := ⟨_,sq_sqrt (by positivity)⟩
  refine ⟨fun x => r*(χ (t•x)*ψ x),⟨by fun_prop,(cs.comp_smul t0.ne').mul_right.mul_left,fun i j u v x => ?_,(((a t).mul (r^2)).cg (fun x => by simp; ring) (by simp [hr,e'.ne'])).2⟩,?_⟩
  --> i j : Fin n;  u : i ≠ j;  v : ↑i < up ↔ ↑j < up;  x : Fin n → Space
  --> ⊢ (fun x => r * (χ (t • x) * ψ x)) (x ∘ ⇑(Equiv.swap i j)) = -(fun x => r * (χ (t • x) * ψ x)) x
  · change r*(χ ((t•x)∘_)*_)=_; rw [cp,p i j u v]; /-> ⊢ r * (χ (t • x) * -ψ x) = -(fun x => r * (χ (t • x) * ψ x)) x -/ ring
  --> ⊢ ((molecule n up l).energy fun x => r * (χ (t • x) * ψ x)) < E
  have d i k x : PD i k (fun x => r*(χ (t•x)*ψ x)) x=r*(χ (t•x)*PD i k ψ x+ψ x*(t*PD i k χ (t•x))) := by
    refine (congrArg (· (Pi.single i (ee k))) ((((k1.differentiable (by simp) (t•x)).hasFDerivAt.comp x ((hasFDerivAt_id x).const_smul t)).mul (c1.differentiable (by simp) x).hasFDerivAt).const_mul r).fderiv).trans ?_
    --> ⊢ (r • ((χ ∘ HSMul.hSMul t) x • fderiv ℝ ψ x + ψ x • fderiv ℝ χ (t • x) ∘SL (t • ContinuousLinearMap.id ℝ (Fin n → Space)))) (Pi.single i (ee k)) = …
    simp [PD,mul_add]
  refine lt_of_eq_of_lt (((((HI.sum Finset.univ fun i _ => HI.sum Finset.univ fun k _ => ((f i k t).add ((g i k t).mul (t^2))).add ((hh i k t).mul (2*t))).mul (1/2)).add (b t)).mul (r^2)).cg (fun x => ?_) rfl).2 (by rwa [hr,inv_mul_lt_iff₀' e'])
  --> x : Fin n → Space
  --> ⊢ r ^ 2 * (1 / 2 * ∑ i, ∑ i_1, ((χ * χ) (t • x) * PD i i_1 ψ x ^ 2 + t ^ 2 * ((PD i i_1 χ * PD i i_1 χ) (t • x) * ψ x ^ 2) + 2 * t * ((PD i i_1 χ * χ) (t • x) * (ψ * PD i i_1 ψ) x)) + (χ * χ) (t • x) * ((molecule n up l).potential x * ψ x ^ 2)) = kinetic (molecule n up l).mass (fun x => r * (χ (t • x) * ψ x)) x + (molecule n up l).potential x * (fun x => r * (χ (t • x) * ψ x)) x ^ 2
  change _=∑ i, ∑ k, PD i k _ x^2/(2*1)+_
  --> ⊢ … = ∑ i, ∑ k, PD i k (fun x => r * (χ (t • x) * ψ x)) x ^ 2 / (2 * 1) + …
  rw [mul_add]; simp only [d,mul_sum,Pi.mul_apply]; /-> ⊢ ∑ x_1, ∑ i, r ^ 2 * (1 / 2 * (χ (t • x) * χ (t • x) * PD x_1 i ψ x ^ 2 + t ^ 2 * (PD x_1 i χ (t • x) * PD x_1 i χ (t • x) * ψ x ^ 2) + 2 * t * (PD x_1 i χ (t • x) * χ (t • x) * (ψ x * PD x_1 i ψ x)))) + r ^ 2 * (χ (t • x) * χ (t • x) * …) = ∑ x_1, ∑ x_2, (r * (χ (t • x) * PD x_1 x_2 ψ x + ψ x * (t * PD x_1 x_2 χ (t • x)))) ^ 2 / (2 * 1) + (molecule n up l).potential x * (r * (χ (t • x) * ψ x)) ^ 2 -/ congr 1 <;> cring
end
end
section
macro "cring2" : tactic => `(tactic| repeat (first | (with_reducible refine Finset.sum_congr rfl fun _ _ => ?_) | ring1))
attribute [local irreducible] W
section
open Function (update)
open Finset (univ)
open Equiv (Perm swap)
variable {n : ℕ}
lemma pr0 {h : Fin n → Fn} {a : Fin n → ℝ} (H : ∀ k, HI volume (h k) (a k)) : HI volume (fun x : Fin n → Space => ∏ k, h k (x k)) (∏ k, a k) :=
  ⟨Integrable.fintype_prod fun k => (H k).1,by simp only [integral_fintype_prod_volume_eq_prod,(H _).2]⟩
lemma hsp {h : Fin n → Fn} {a : Fin n → ℝ} (H : ∀ k, HI volume (h k) (a k)) (i) {f b} (F : HI volume f b) (k) : HI volume (fun x => if k=i then f x else h k x) (if k=i then b else a k) := by
  split_ifs; /-> h✝ : k = i  ⊢ HI volume (fun x => f x) b -/ exacts [F,H k]
lemma pite (s : Finset (Fin n)) (i) (h : i ∈ s) (a b : Fin n → ℝ) : ∏ k ∈ s, (if k=i then a k else b k)=a i*∏ k ∈ s.erase i, b k := by
  simp [Finset.prod_ite,Finset.filter_eq',Finset.filter_ne',h]
lemma pr1 {h : Fin n → Fn} {a : Fin n → ℝ} (H : ∀ k, HI volume (h k) (a k)) (i) {f b} (F : HI volume f b) :
    HI volume (fun x : Fin n → Space => f (x i)*∏ k ∈ univ.erase i, h k (x k)) (b*∏ k ∈ univ.erase i, a k) := by
  simpa only [pite _ _ (Finset.mem_univ _)] using pr0 (hsp H i F)
lemma pru (h : Fin n → Fn) (x : Fin n → Space) (i z) : ∏ k ∈ univ.erase i, h k (update x i z k)=∏ k ∈ univ.erase i, h k (x k) :=
  Finset.prod_congr rfl fun k m => by simp at m; /-> m : ¬k = i  ⊢ h k (update x i z k) = h k (x k) -/ simp [m]
lemma pe (i) (f : Fin n → ℝ) : ∏ k, f k=f i*∏ k ∈ univ.erase i, f k := (Finset.mul_prod_erase _ _ (by simp)).symm
lemma pr2 {h : Fin n → Fn} {a : Fin n → ℝ} (H : ∀ k, HI volume (h k) (a k)) (c : ∀ k, Continuous (h k)) {i j} (ne : j≠i) {U : Fn} {C E}
    (u : ∀ R, HI volume (fun z => h i z*‖z-R‖⁻¹) (U R)) (b : ∀ R, ∫ z, |h i z*‖z-R‖⁻¹| ≤ C) (e : HI volume (fun z => h j z*U z) E) :
    HI volume (fun x : Fin n → Space => ‖x i-x j‖⁻¹*∏ k, h k (x k)) (E*∏ k ∈ (univ.erase i).erase j, a k) := by
  have g := Ga.one ⟨1,0,one_pos⟩
  --> g : HI volume { s := 1, c := 0, h := ⋯ }.f 1
  have m : j ∈ univ.erase i := by simpa
  have s (x : Fin n → Space) z : ‖update x i z i-update x i z j‖⁻¹*∏ k, h k (update x i z k)=h i z*‖z-x j‖⁻¹*∏ k ∈ univ.erase i, h k (x k) := by
    rw [pe i,pru]; simp [ne]; /-> ⊢ ‖z - x j‖⁻¹ * (h i z * ∏ k ∈ univ.erase i, h k (x k)) = h i z * ‖z - x j‖⁻¹ * ∏ k ∈ univ.erase i, h k (x k) -/ ring
  refine (sl_eq i (sl_i i (by fun_prop) (pr1 (fun k => hi (H k).1.abs) i (g.mul C)).1 fun x => ?_) (pr1 (hsp H j e) i g) fun x => ?_).cg (fun _ => rfl) (by rw [pite _ _ m,one_mul])
  --> x : Fin n → Space
  --> ⊢ Integrable (fun z => ‖update x i z i - update x i z j‖⁻¹ * ∏ k, h k (update x i z k)) volume ∧ ∫ (z : Space), |‖update x i z i - update x i z j‖⁻¹ * ∏ k, h k (update x i z k)| ≤ ∫ (z : Space), C * { s := 1, c := 0, h := ⋯ }.f (update x i z i) * ∏ k ∈ univ.erase i, |h k (update x i z k)|
  · simp only [s]; refine ⟨(u _).1.mul_const _,?_⟩
    --> ⊢ ∫ (z : Space), |h i z * ‖z - x j‖⁻¹ * ∏ k ∈ univ.erase i, h k (x k)| ≤ …
    simp only [← Finset.abs_prod,pru,Function.update_self,abs_mul _ (∏ _ ∈ _, _),integral_mul_const,(g.mul C).2,mul_one]
    --> ⊢ (∫ (a : Space), |h i a * ‖a - x j‖⁻¹|) * |∏ k ∈ univ.erase i, h k (x k)| ≤ C * |∏ k ∈ univ.erase i, h k (x k)|
    gcongr; /-> ⊢ ∫ (a : Space), |h i a * ‖a - x j‖⁻¹| ≤ C -/ exact b _
  --> x : Fin n → Space
  --> ⊢ ∫ (z : Space), ‖update x i z i - update x i z j‖⁻¹ * ∏ k, h k (update x i z k) = ∫ (z : Space), { s := 1, c := 0, h := ⋯ }.f (update x i z i) * ∏ k ∈ univ.erase i, if k = j then h j (update x i z k) * U (update x i z k) else h k (update x i z k)
  · simp only [s]; simp only [pru (fun k x => if k=j then h j x*U x else h k x),Function.update_self,integral_mul_const,g.2,(u _).2,pite _ _ m]
    --> ⊢ U (x j) * ∏ k ∈ univ.erase i, h k (x k) = 1 * (h j (x j) * U (x j) * ∏ k ∈ (univ.erase i).erase j, h k (x k))
    rw [← Finset.mul_prod_erase _ _ m]; /-> ⊢ U (x j) * (h j (x j) * ∏ x_1 ∈ (univ.erase i).erase j, h x_1 (x x_1)) = … -/ ring
def SG (n up : ℕ) : Finset (Perm (Fin n)) := {σ | ∀ k, (σ k).1<up ↔ k.1<up}
def sgn (σ : Perm (Fin n)) : ℝ := (Perm.sign σ : ℤ)
lemma sgn2 (σ : Perm (Fin n)) : sgn σ*sgn σ=1 := by unfold sgn; norm_cast; simp
lemma sgns (σ : Perm (Fin n)) {i j} (h : i≠j) : sgn (σ*swap i j)= -sgn σ := by simp [sgn,h]
lemma sgm {up} {σ : Perm (Fin n)} : σ ∈ SG n up ↔ ∀ k, (σ k).1<up ↔ k.1<up := by simp [SG]
lemma sgw {up} {σ : Perm (Fin n)} (h : σ ∈ SG n up) (i j) : σ*swap i j ∈ SG n up ↔ (i.1<up ↔ j.1<up) := by
  rw [sgm] at *; simp only [Perm.mul_apply,h]
  --> h : ∀ (k : Fin n), ↑(σ k) < up ↔ ↑k < up
  --> ⊢ (∀ (k : Fin n), ↑((swap i j) k) < up ↔ ↑k < up) ↔ (↑i < up ↔ ↑j < up)
  exact ⟨fun k => by simpa using k j,fun k l => by rw [Equiv.swap_apply_def]; /-> k : ↑i < up ↔ ↑j < up;  l : Fin n  ⊢ ↑(if l = i then j else if l = j then i else l) < up ↔ ↑l < up -/ grind⟩
lemma ptwo (σ τ : Perm (Fin n)) (i j) (h : ∀ k, k≠j → k≠i → σ k=τ k) : τ=σ ∨ τ=σ*swap i j := by
  have a : τ i=σ i ∨ τ i=σ j := by obtain ⟨k,e⟩ := σ.surjective (τ i); have := h k; have := @Equiv.injective _ _ τ k i; /-> k : Fin n;  e : σ k = τ i;  this✝ : k ≠ j → k ≠ i → σ k = τ k;  this : τ k = τ i → k = i -/ grind
  have b : τ j=σ i ∨ τ j=σ j := by obtain ⟨k,e⟩ := σ.surjective (τ j); have := h k; have := @Equiv.injective _ _ τ k j; /-> k : Fin n;  e : σ k = τ j;  this✝ : k ≠ j → k ≠ i → σ k = τ k;  this : τ k = τ j → k = j -/ grind
  have := @Equiv.injective _ _ τ i j
  --> this : τ i = τ j → i = j
  rcases a with a|a
  --> a : τ i = σ i
  · left; refine Equiv.ext fun k => ?_; have := h k; /-> k : Fin n;  this : k ≠ j → k ≠ i → σ k = τ k  ⊢ τ k = σ k -/ grind
  --> a : τ i = σ j
  · right; refine Equiv.ext fun k => ?_; have := h k; rw [Perm.mul_apply,Equiv.swap_apply_def]; /-> k : Fin n;  this : k ≠ j → k ≠ i → σ k = τ k  ⊢ τ k = σ (if k = i then j else if k = j then i else k) -/ grind
lemma rule1 {up} {σ : Perm (Fin n)} (h : σ ∈ SG n up) (i) (m : Perm (Fin n) → ℝ) :
    ∑ τ ∈ SG n up, sgn σ*sgn τ*(m τ*∏ k ∈ univ.erase i, if σ k=τ k then 1 else 0)=m σ := by
  rw [Finset.sum_eq_single_of_mem σ h]; /-> ⊢ sgn σ * sgn σ * (m σ * ∏ k ∈ univ.erase i, if σ k = σ k then 1 else 0) = m σ -/ simp [sgn2]
  --> ⊢ ∀ b ∈ SG n up, b ≠ σ → sgn σ * sgn b * (m b * ∏ k ∈ univ.erase i, if σ k = b k then 1 else 0) = 0
  intro τ _ ne
  --> τ : Perm (Fin n);  a✝ : τ ∈ SG n up;  ne : τ ≠ σ
  --> ⊢ sgn σ * sgn τ * (m τ * ∏ k ∈ univ.erase i, if σ k = τ k then 1 else 0) = 0
  rw [Finset.prod_boole,if_neg]; /-> ⊢ sgn σ * sgn τ * (m τ * 0) = 0 -/ simp
  --> ⊢ ¬∀ i_1 ∈ univ.erase i, σ i_1 = τ i_1
  intro k; /-> k : ∀ i_1 ∈ univ.erase i, σ i_1 = τ i_1  ⊢ False -/ simpa [ne,← Perm.one_def] using ptwo σ τ i i fun l a _ => k l (by simpa)
lemma rule2 {up} {σ : Perm (Fin n)} (h : σ ∈ SG n up) {i j} (ne : i≠j) (m : Perm (Fin n) → ℝ) :
    ∑ τ ∈ SG n up, sgn σ*sgn τ*(m τ*∏ k ∈ (univ.erase i).erase j, if σ k=τ k then 1 else 0)=m σ-if (i.1<up ↔ j.1<up) then m (σ*swap i j) else 0 := by
  trans ∑ τ ∈ SG n up, ((if τ=σ then m τ else 0)-if τ=σ*swap i j then m τ else 0)
  swap; /-> ⊢ ∑ τ ∈ SG n up, ((if τ = σ then m τ else 0) - if τ = σ * swap i j then m τ else 0) = … -/ simp [h,sgw h]
  --> ⊢ … = ∑ τ ∈ SG n up, ((if τ = σ then m τ else 0) - if τ = σ * swap i j then m τ else 0)
  refine sum_congr rfl fun τ _ => ?_
  --> τ : Perm (Fin n);  x✝ : τ ∈ SG n up
  --> ⊢ … = (if τ = σ then m τ else 0) - if τ = σ * swap i j then m τ else 0
  rw [Finset.prod_boole]
  --> ⊢ sgn σ * sgn τ * (m τ * if ∀ i_1 ∈ (univ.erase i).erase j, σ i_1 = τ i_1 then 1 else 0) = …
  by_cases a : τ=σ
  --> a : τ = σ
  · simp [a,sgn2,ne]
  --> a : ¬τ = σ
  by_cases b : τ=σ*swap i j
  --> b : τ = σ * swap i j
  · rw [if_neg a,if_pos b,if_pos,b,sgns _ ne]; /-> ⊢ sgn σ * -sgn σ * (m (σ * swap i j) * 1) = 0 - m (σ * swap i j) -/ simp [sgn2]
    --> ⊢ ∀ i_1 ∈ (univ.erase i).erase j, σ i_1 = τ i_1
    intro k m; simp at m; /-> k : Fin n;  m : ¬k = j ∧ ¬k = i  ⊢ σ k = τ k -/ simp [b,Equiv.swap_apply_def,m]
  --> b : ¬τ = σ * swap i j
  rw [if_neg a,if_neg b,if_neg]; /-> ⊢ sgn σ * sgn τ * (m τ * 0) = 0 - 0 -/ simp
  --> ⊢ ¬∀ i_1 ∈ (univ.erase i).erase j, σ i_1 = τ i_1
  intro k; /-> k : ∀ i_1 ∈ (univ.erase i).erase j, σ i_1 = τ i_1  ⊢ False -/ simpa [a,b] using ptwo σ τ i j fun l a b => k l (by simp [a,b])
lemma slater (up l) (o : Fin n → HS) (c : ∀ i, ContDiff ℝ (⊤:ℕ∞) (o i).1) (on : ∀ i j : Fin n, (i.1<up ↔ j.1<up) → ∫ x, (o i).1 x*(o j).1 x=if i=j then 1 else 0)
    (U : Fin n → Fin n → Fn) (J : Fin n → Fin n → Fin n → Fin n → ℝ) (u : ∀ a b R, HI volume (fun z => (o a).1 z*(o b).1 z*‖z-R‖⁻¹) (U a b R))
    (e : ∀ a b c d, HI volume (fun z => (o c).1 z*(o d).1 z*U a b z) (J a b c d)) {E}
    (h : ∑ i, (TT (o i) (o i)-(l.map fun q : ℝ×Space => q.1*U i i q.2).sum)+(∑ i, ∑ j, (J i i j j-if (i.1<up ↔ j.1<up) then J i j j i else 0))/2+nuclearRepulsion l<E) :
    ∃ φ, (molecule n up l).IsState φ ∧ (molecule n up l).energy φ<E := by
  let ψ (x : Fin n → Space) := ∑ σ ∈ SG n up, sgn σ*∏ k, (o (σ k)).1 (x k)
  have cp : ContDiff ℝ (⊤:ℕ∞) ψ := ContDiff.sum fun σ _ => contDiff_const.mul (contDiff_prod fun k _ => (c _).comp (by fun_prop))
  have ov {σ τ} (a : σ ∈ SG n up) (b : τ ∈ SG n up) k : HI volume (fun x => (o (σ k)).1 x*(o (τ k)).1 x) (if σ k=τ k then 1 else 0) :=
    ⟨imul (h2 _) (h2 _),on _ _ (by rw [sgm.1 a,sgm.1 b])⟩
  have one (i) (w : Fn) (f : Fin n → Fn) (m : Fin n → Fin n → ℝ) (H : ∀ a b, HI volume (fun z => f a z*f b z*w z) (m a b)) :
      HI volume (fun x : Fin n → Space => (∑ σ ∈ SG n up, sgn σ*(f (σ i) (x i)*∏ k ∈ univ.erase i, (o (σ k)).1 (x k)))^2*w (x i)) (∑ σ ∈ SG n up, m (σ i) (σ i)) :=
    (HI.sum _ fun σ a => HI.sum _ fun τ b => (pr1 (ov a b) i (H (σ i) (τ i))).mul (sgn σ*sgn τ)).cg (fun x => by
      --> i : Fin n;  w : Space → ℝ;  f : Fin n → Space → ℝ;  m : Fin n → Fin n → ℝ
      --> H : ∀ (a b : Fin n), HI volume (fun z => f a z * f b z * w z) (m a b);  x : Fin n → Space
      --> ⊢ ∑ i_1 ∈ SG n up, ∑ i_2 ∈ SG n up, sgn i_1 * sgn i_2 * (f (i_1 i) (x i) * f (i_2 i) (x i) * w (x i) * ∏ k ∈ univ.erase i, ↑(o (i_1 k)) (x k) * ↑(o (i_2 k)) (x k)) = (∑ σ ∈ SG n up, sgn σ * (f (σ i) (x i) * ∏ k ∈ univ.erase i, ↑(o (σ k)) (x k))) ^ 2 * w (x i)
      rw [sq,Finset.sum_mul_sum]; simp only [sum_mul,Finset.prod_mul_distrib]; cring) (sum_congr rfl fun σ a => rule1 a i _)
  have N : HI volume (fun x => ψ x^2) (SG n up).card := (HI.sum _ fun σ a => HI.sum _ fun τ b => (pr0 (ov a b)).mul (sgn σ*sgn τ)).cg (fun x => by
      --> x : Fin n → Space
      --> ⊢ ∑ i ∈ SG n up, ∑ i_1 ∈ SG n up, sgn i * sgn i_1 * ∏ k, ↑(o (i k)) (x k) * ↑(o (i_1 k)) (x k) = ψ x ^ 2
      rw [sq,Finset.sum_mul_sum]; simp only [Finset.prod_mul_distrib]; cring) (by simp only [Finset.prod_boole,Finset.mem_univ,true_imp_iff,← Equiv.ext_iff]; /-> ⊢ (∑ x ∈ SG n up, ∑ x_1 ∈ SG n up, sgn x * sgn x_1 * if x = x_1 then 1 else 0) = ↑(SG n up).card -/ simp [sgn2])
  have K i k : HI volume (fun x => PD i k ψ x^2) (∑ σ ∈ SG n up, ∫ z, pd k (o (σ i)).1 z*pd k (o (σ i)).1 z) :=
    (one i (fun _ => 1) (fun a => pd k (o a).1) (fun a b => ∫ z, pd k (o a).1 z*pd k (o b).1 z) fun a b => by simpa using hi (imul (h3 (o a) k) (h3 (o b) k))).cg (fun x => by
      --> i : Fin n;  k : Fin 3;  x : Fin n → Space
      --> ⊢ (∑ σ ∈ SG n up, sgn σ * (pd k (↑(o (σ i))) (x i) * ∏ k ∈ univ.erase i, ↑(o (σ k)) (x k))) ^ 2 * 1 = PD i k ψ x ^ 2
      have := pdu (cp.of_le (by simp)) x i k (x i)
      --> this : pd k (fun z => ψ (update x i z)) (x i) = PD i k ψ (update x i (x i))
      rw [Function.update_eq_self] at this
      --> this : pd k (fun z => ψ (update x i z)) (x i) = PD i k ψ x
      rw [← this,mul_one]; congr 1
      --> ⊢ ∑ σ ∈ SG n up, … = pd k (fun z => ψ (update x i z)) (x i)
      have p (σ : Perm (Fin n)) := pru (fun k => (o (σ k)).1) x i
      --> p : ∀ (σ : Perm (Fin n)) (z : Space), ∏ k ∈ univ.erase i, ↑(o (σ k)) (update x i z k) = ∏ k ∈ univ.erase i, ↑(o (σ k)) (x k)
      simp only [ψ,pe i,p,Function.update_self,pd]
      --> ⊢ ∑ σ ∈ SG n up, sgn σ * ((fderiv ℝ (↑(o (σ i))) (x i)) (ee k) * …) = (fderiv ℝ (fun z => ∑ x_1 ∈ SG n up, sgn x_1 * (↑(o (x_1 i)) z * ∏ k ∈ univ.erase i, ↑(o (x_1 k)) (x k))) (x i)) (ee k)
      rw [(HasFDerivAt.fun_sum fun (σ : Perm (Fin n)) _ => ((df (h1 (o (σ i))) (x i)).hasFDerivAt.mul_const _).const_mul (sgn σ)).fderiv]; simp; cring) rfl
  have V (i) (l : List (ℝ×Space)) : HI volume (fun x => (l.map fun q => q.1/‖x i-q.2‖).sum*ψ x^2) (∑ σ ∈ SG n up, (l.map fun q => q.1*U (σ i) (σ i) q.2).sum) := by
    induction l with
    --> h : ∑ i, ((TT (o i)) (o i) - (List.map (fun q => q.1 * U i i q.2) l).sum) + … + nuclearRepulsion l < E
    --> ⊢ HI volume (fun x => (List.map (fun q => q.1 / ‖x i - q.2‖) []).sum * ψ x ^ 2) (∑ σ ∈ SG n up, (List.map (fun q => q.1 * U (σ i) (σ i) q.2) []).sum)
    | nil => constructor <;> simp
    --> q : ℝ × Space
    --> ih : HI volume (fun x => (List.map (fun q => q.1 / ‖x i - q.2‖) l).sum * ψ x ^ 2) (∑ σ ∈ SG n up, (List.map (fun q => q.1 * U (σ i) (σ i) q.2) l).sum)
    --> ⊢ HI volume (fun x => (List.map (fun q => q.1 / ‖x i - q.2‖) (q :: l)).sum * ψ x ^ 2) (∑ σ ∈ SG n up, (List.map (fun q => q.1 * U (σ i) (σ i) q.2) (q :: l)).sum)
    | cons q l ih => exact (((one i _ (fun a => (o a).1) _ fun a b => u a b q.2).mul q.1).add ih).cg (fun x => by simp only [ψ,pe i,List.map_cons,List.sum_cons]; ring) (by simp [sum_add_distrib,mul_sum])
  have bd a b R : ∫ z, |(o a).1 z*(o b).1 z*‖z-R‖⁻¹| ≤ 8*TT (o a) (o a)+∫ z, (o b).1 z^2 := by
    refine ((hi (u a b R).1.abs).le ((hi (hardy (o a) R).1).add (hi (h2 (o b)).integrable_sq)) fun z => ?_).trans (by linarith [(hardy (o a) R).2])
    --> z : Space  ⊢ |↑(o a) z * ↑(o b) z * ‖z - R‖⁻¹| ≤ (ds z R)⁻¹ * (↑(o a) z * ↑(o a) z) + ↑(o b) z ^ 2
    rw [dsn,← inv_pow,abs_le]; /-> ⊢ -(‖z - R‖⁻¹ ^ 2 * (↑(o a) z * ↑(o a) z) + ↑(o b) z ^ 2) ≤ ↑(o a) z * ↑(o b) z * ‖z - R‖⁻¹ ∧ ↑(o a) z * ↑(o b) z * ‖z - R‖⁻¹ ≤ ‖z - R‖⁻¹ ^ 2 * (↑(o a) z * ↑(o a) z) + ↑(o b) z ^ 2 -/ constructor <;> linarith [sq_nonneg ((o a).1 z*‖z-R‖⁻¹+(o b).1 z),sq_nonneg ((o a).1 z*‖z-R‖⁻¹-(o b).1 z)]
  let X (i j : Fin n) := J i i j j-if (i.1<up ↔ j.1<up) then J i j j i else 0
  have R i j : HI volume (fun x => 1/‖x i-x j‖*ψ x^2) (∑ σ ∈ SG n up, X (σ i) (σ j)) := by
    by_cases ne : i=j
    --> ne : i = j
    · constructor <;> simp [X,ne]
    --> ne : ¬i = j
    exact (HI.sum _ fun σ a => HI.sum _ fun τ b => (pr2 (ov a b) (fun k => by fun_prop) (Ne.symm ne) (u (σ i) (τ i)) (bd _ _) (e _ _ (σ j) (τ j))).mul (sgn σ*sgn τ)).cg (fun x => by
      --> x : Fin n → Space
      --> ⊢ ∑ i_1 ∈ SG n up, ∑ i_2 ∈ SG n up, sgn i_1 * sgn i_2 * (‖x i - x j‖⁻¹ * ∏ k, ↑(o (i_1 k)) (x k) * ↑(o (i_2 k)) (x k)) = 1 / ‖x i - x j‖ * ψ x ^ 2
      rw [sq,Finset.sum_mul_sum]; simp only [mul_sum,Finset.prod_mul_distrib]; cring) (sum_congr rfl fun σ a => by rw [rule2 a ne]; /-> σ : Perm (Fin n);  a : σ ∈ SG n up  ⊢ (J (σ i) (σ i) (σ j) (σ j) - if ↑i < up ↔ ↑j < up then J (σ i) ((σ * swap i j) i) (σ j) ((σ * swap i j) j) else 0) = X (σ i) (σ j) -/ simp [X,sgm.1 a])
  have n0 : (0:ℝ)<(SG n up).card := Nat.cast_pos.2 (Finset.card_pos.2 ⟨1,sgm.2 (by simp)⟩)
  refine cutoff cp (fun i j ne s x => ?_) N (fun i k => (K i k).1) (((((HI.sum univ fun i _ => HI.sum univ fun j _ => R i j).mul (1/2)).sub (HI.sum univ fun i _ => V i l)).add (N.mul (nuclearRepulsion l))).cg (fun x => ?_) rfl) n0 ?_
  --> i j : Fin n;  ne : i ≠ j;  s : ↑i < up ↔ ↑j < up;  x : Fin n → Space  ⊢ ψ (x ∘ ⇑(swap i j)) = -ψ x
  · simp only [ψ,← Finset.sum_neg_distrib]
    --> ⊢ ∑ σ ∈ SG n up, sgn σ * ∏ k, ↑(o (σ k)) ((x ∘ ⇑(swap i j)) k) = ∑ x_1 ∈ SG n up, -(sgn x_1 * ∏ k, ↑(o (x_1 k)) (x k))
    refine Finset.sum_equiv (Equiv.mulRight (swap i j)) (fun σ => ⟨fun h => (sgw h i j).2 s,fun h => by simpa using (sgw h i j).2 s⟩) fun σ _ => ?_
    --> σ : Perm (Fin n);  x✝ : σ ∈ SG n up
    --> ⊢ … = -(sgn ((Equiv.mulRight (swap i j)) σ) * ∏ k, ↑(o (((Equiv.mulRight (swap i j)) σ) k)) (x k))
    rw [← Equiv.prod_comp (swap i j)]; /-> ⊢ sgn σ * ∏ i_1, ↑(o (σ ((swap i j) i_1))) ((x ∘ ⇑(swap i j)) ((swap i j) i_1)) = … -/ simp [sgns _ ne]
  --> x : Fin n → Space
  --> ⊢ 1 / 2 * ∑ i, ∑ i_1, 1 / ‖x i - x i_1‖ * ψ x ^ 2 - ∑ i, (List.map (fun q => q.1 / ‖x i - q.2‖) l).sum * ψ x ^ 2 + nuclearRepulsion l * ψ x ^ 2 = (molecule n up l).potential x * ψ x ^ 2
  · simp only [← sum_mul]; rw [tri _ fun i j => by rw [norm_sub_rev]]; simp [molecule,coulomb]; /-> ⊢ 2⁻¹ * ((2 * ∑ x_1, ∑ x_2 < x_1, ‖x x_1 - x x_2‖⁻¹) * ψ x ^ 2) - (∑ i, …) * ψ x ^ 2 + nuclearRepulsion l * ψ x ^ 2 = (∑ x_1, ∑ x_2 < x_1, ‖x x_1 - x x_2‖⁻¹ - ∑ i, (List.map (fun q => q.1 / ‖x i - q.2‖) l).sum + nuclearRepulsion l) * ψ x ^ 2 -/ ring
  --> ⊢ (∑ i, ∑ k, ∫ (x : Fin n → Space), PD i k ψ x ^ 2) / 2 + (1 / 2 * ∑ i, ∑ i_1, ∑ σ ∈ SG n up, X (σ i) (σ i_1) - ∑ i, ∑ σ ∈ SG n up, (List.map (fun q => q.1 * U (σ i) (σ i) q.2) l).sum + nuclearRepulsion l * ↑(SG n up).card) < E * ↑(SG n up).card
  have S (f : Fin n → ℝ) : ∑ i, ∑ σ ∈ SG n up, f (σ i)=(SG n up).card*∑ i, f i := by rw [sum_comm]; /-> ⊢ ∑ y ∈ SG n up, ∑ x, f (y x) = ↑(SG n up).card * ∑ i, f i -/ simp [Equiv.sum_comp _ f]
  have t a : ∑ k, ∫ z, pd k (o a).1 z*pd k (o a).1 z=2*TT (o a) (o a) := (HI.sum univ fun k _ => hi (imul (h3 _ k) (h3 _ k))).eq ((hT _ _).mul 2) (by intro; /-> a : Fin n;  x✝ : Space  ⊢ ∑ i, pd i (↑(o a)) x✝ * pd i (↑(o a)) x✝ = 2 * ((∑ k, pd k (↑(o a)) x✝ * pd k (↑(o a)) x✝) / 2) -/ ring)
  simp only [(K _ _).2]
  --> ⊢ (∑ x, ∑ x_1, ∑ σ ∈ SG n up, ∫ (z : Space), pd x_1 (↑(o (σ x))) z * pd x_1 (↑(o (σ x))) z) / 2 + … < E * ↑(SG n up).card
  rw [S fun i => (l.map fun q => q.1*U i i q.2).sum]
  --> ⊢ … + (… - ↑(SG n up).card * ∑ i, (List.map (fun q => q.1 * U i i q.2) l).sum + …) < E * ↑(SG n up).card
  simp only [sum_comm (s:=univ) (t:=SG n up),t,Equiv.sum_comp _ (X _),Equiv.sum_comp _ (fun i => ∑ j, X i j),Equiv.sum_comp _ (fun i => 2*TT (o i) (o i)),Finset.sum_const,nsmul_eq_mul]
  --> ⊢ (↑(SG n up).card * ∑ i, 2 * (TT (o i)) (o i)) / 2 + (1 / 2 * (↑(SG n up).card * ∑ i, ∑ j, X i j) - … + …) < E * ↑(SG n up).card
  rw [sum_sub_distrib] at h; rw [← mul_sum]; simp only [X]
  --> h : ∑ x, (TT (o x)) (o x) - ∑ x, (List.map (fun q => q.1 * U x x q.2) l).sum + … + nuclearRepulsion l < E
  --> ⊢ ↑(SG n up).card * (2 * ∑ i, (TT (o i)) (o i)) / 2 + (1 / 2 * (↑(SG n up).card * ∑ x, ∑ x_1, (J x x x_1 x_1 - if ↑x < up ↔ ↑x_1 < up then J x x_1 x_1 x else 0)) - … + …) < E * ↑(SG n up).card
  linear_combination ((SG n up).card:ℝ)*h
end
def vec (n : ℕ) (c : ℕ → ℝ) (g : ℕ → HS) : HS := ∑ i ∈ range n, c i•g i
lemma vecv (n c g) : (vec n c g).1=fun x => ∑ i ∈ range n, c i*(g i).1 x := by ext; /-> x✝ : Space  ⊢ ↑(vec n c g) x✝ = ∑ i ∈ range n, c i * ↑(g i) x✝ -/ simp [vec]
lemma v1 (B : BF) (n) (c : ℕ → ℝ) (g : ℕ → HS) (u) : ∑ i ∈ range n, c i*B (g i) u=B (vec n c g) u := by simp [vec]
lemma v2 (B : BF) (n) (c : ℕ → ℝ) (g : ℕ → HS) (u) : ∑ i ∈ range n, c i*B u (g i)=B u (vec n c g) := by simp [vec]
abbrev II := VV (Bd.c 1)
lemma IIe (f g) : II f g=∫ x, f.1 x*g.1 x := by simp [← (hV _ f g).2]
lemma gsch (u c : ℕ → HS) (m) (h : ∀ a, u a=c a-vec a (fun b => II (c a) (u b)/II (u b) (u b)) u) (p : ∀ a ∈ range m, 0<II (u a) (u a)) : ∀ a < m, ∀ b<a, II (u a) (u b)=0 := by
  intro a
  --> a : ℕ  ⊢ a < m → ∀ b < a, (II (u a)) (u b) = 0
  induction a using Nat.strong_induction_on with | _ a ih => ?_
  --> ih : ∀ m_1 < a, m_1 < m → ∀ b < m_1, (II (u m_1)) (u b) = 0
  intro am b ba
  --> am : a < m;  b : ℕ;  ba : b < a
  rw [h a,map_sub,LinearMap.sub_apply,← v1,Finset.sum_eq_single_of_mem b (by simpa),div_mul_cancel₀ _ (p b (by simp; omega)).ne',sub_self]
  --> ⊢ ∀ b_1 ∈ range a, b_1 ≠ b → (II (c a)) (u b_1) / (II (u b_1)) (u b_1) * (II (u b_1)) (u b) = 0
  intro k ka ne; simp at ka
  --> k : ℕ;  ne : k ≠ b;  ka : k < a  ⊢ (II (c a)) (u k) / (II (u k)) (u k) * (II (u k)) (u b) = 0
  refine mul_eq_zero_of_right _ ?_
  --> ⊢ (II (u k)) (u b) = 0
  rcases ne.lt_or_gt with l|l
  --> l : k < b
  · rw [Vs]; /-> ⊢ ((VV II._proof_1) (u b)) (u k) = 0 -/ exact ih b ba (by omega) k l
  --> l : b < k
  · exact ih k ka (by omega) b l
set_option maxHeartbeats 300000 in
lemma rhf (l : List (ℝ×Space)) (n) (g : ℕ → Ga) (C P : ℕ → ℕ → ℝ) (hP : ∀ i j, P i j=∑ a ∈ range 10, C a i*C a j)
    (on : ∀ a<10, ∀ b<10, II (vec n (C a) fun i => (g i).H) (vec n (C b) fun i => (g i).H)=if a=b then 1 else 0) {E}
    (h : ∑ i ∈ range n, ∑ j ∈ range n, (2*P i j*(TT (g i).H (g j).H-(g i).ov (g j)*(l.map fun q => q.1*W ((g i).pr (g j)).s (ds ((g i).pr (g j)).c q.2)).sum)+
      (g i).ov (g j)*∑ k ∈ range n, ∑ m ∈ range n, (2*P i j*P k m-P i m*P j k)*(g k).ov (g m)*((g k).pr (g m)).D ((g i).pr (g j)))+nuclearRepulsion l<E) :
    ∃ φ, (molecule 20 10 l).IsState φ ∧ (molecule 20 10 l).energy φ<E := by
  let o a := vec n (C a) fun i => (g i).H
  have I (a b) {w : Fn} {F : Ga → ℝ} (h : ∀ g : Ga, HI volume (fun z => g.f z*w z) (F g)) : HI volume (fun z => (o a).1 z*(o b).1 z*w z) (∑ i ∈ range n, ∑ j ∈ range n, C a i*C b j*(g i).ov (g j)*F ((g i).pr (g j))) :=
    (HI.sum _ fun i _ => HI.sum _ fun j _ => (h _).mul _).cg (fun x => by
      --> a b : ℕ;  w : Space → ℝ;  F : Ga → ℝ;  h : ∀ (g : Ga), HI volume (fun z => g.f z * w z) (F g)
      --> x : Space
      --> ⊢ ∑ i ∈ range n, ∑ i_1 ∈ range n, C a i * C b i_1 * (g i).ov (g i_1) * (((g i).pr (g i_1)).f x * w x) = ↑(o a) x * ↑(o b) x * w x
      simp only [o,vecv]; rw [Finset.sum_mul_sum]; simp only [sum_mul,Ga.Hv]; refine sum_congr rfl fun i _ => sum_congr rfl fun j _ => ?_
      --> i : ℕ;  x✝¹ : i ∈ range n;  j : ℕ;  x✝ : j ∈ range n
      --> ⊢ C a i * C b j * (g i).ov (g j) * (((g i).pr (g j)).f x * w x) = C a i * (g i).f x * (C b j * (g j).f x) * w x
      linear_combination -C a i*C b j*w x*(g i).mul (g j) x) rfl
  let U a b R := ∑ i ∈ range n, ∑ j ∈ range n, C a i*C b j*(g i).ov (g j)*W ((g i).pr (g j)).s (ds ((g i).pr (g j)).c R)
  let J a b c d := ∑ i ∈ range n, ∑ j ∈ range n, C a i*C b j*(g i).ov (g j)*∑ k ∈ range n, ∑ m ∈ range n, C c k*C d m*(g k).ov (g m)*((g k).pr (g m)).D ((g i).pr (g j))
  refine slater 10 l (fun i => o (i.1%10)) (fun i => by simp only [o,vecv,Ga.Hv]; fun_prop) (fun i j s => ?_) (fun a b => U (a.1%10) (b.1%10)) (fun a b c d => J (a.1%10) (b.1%10) (c.1%10) (d.1%10))
    (fun a b R => I _ _ fun g => g.cW R) (fun a b c d => ?_) (lt_of_eq_of_lt ?_ h)
  --> i j : Fin 20;  s : ↑i < 10 ↔ ↑j < 10
  --> ⊢ ∫ (x : Space), ↑(o (↑i % 10)) x * ↑(o (↑j % 10)) x = if i = j then 1 else 0
  · rw [← IIe,on _ (by omega) _ (by omega)]; /-> ⊢ (if ↑i % 10 = ↑j % 10 then 1 else 0) = if i = j then 1 else 0 -/ exact if_congr (by omega) rfl rfl
  --> a b c d : Fin 20
  --> ⊢ HI volume (fun z => ↑(o (↑c % 10)) z * ↑(o (↑d % 10)) z * U (↑a % 10) (↑b % 10) z) (J (↑a % 10) (↑b % 10) (↑c % 10) (↑d % 10))
  · exact (HI.sum (range n) fun i _ => HI.sum (range n) fun j _ => (I (c.1%10) (d.1%10) fun k => k.sW ((g i).pr (g j)).h ((g i).pr (g j)).c).mul (C (a.1%10) i*C (b.1%10) j*(g i).ov (g j))).cg (fun x => by simp only [U,mul_sum,dsc x]; cring2) rfl
  have S (f : ℕ → ℝ) : ∑ i : Fin 20, f i=∑ i ∈ range 10, (f i+f (10+i)) := by rw [← Finset.sum_range,sum_add_distrib,← Finset.sum_range_add]
  rw [add_left_inj]
  conv_rhs => simp only [sum_add_distrib]
  refine congrArg₂ (fun a b : ℝ => a+b) ?_ ?_
  --> ⊢ ∑ i, ((TT (o (↑i % 10))) (o (↑i % 10)) - (List.map (fun q => q.1 * U (↑i % 10) (↑i % 10) q.2) l).sum) = ∑ x ∈ range n, ∑ x_1 ∈ range n, 2 * P x x_1 * ((TT (g x).H) (g x_1).H - (g x).ov (g x_1) * (List.map (fun q => q.1 * W ((g x).pr (g x_1)).s (ds ((g x).pr (g x_1)).c q.2)) l).sum)
  · trans ∑ a ∈ range 10, 2*(TT (o a) (o a)-(l.map fun q => q.1*U a a q.2).sum)
    --> ⊢ … = ∑ a ∈ range 10, 2 * ((TT (o a)) (o a) - (List.map (fun q => q.1 * U a a q.2) l).sum)
    · refine (S fun a => TT (o (a%10)) (o (a%10))-(l.map fun q => q.1*U (a%10) (a%10) q.2).sum).trans (sum_congr rfl fun a k => ?_)
      --> a : ℕ;  k : a ∈ range 10
      --> ⊢ (TT (o (a % 10))) (o (a % 10)) - (List.map (fun q => q.1 * U (a % 10) (a % 10) q.2) l).sum + ((TT (o ((10 + a) % 10))) (o ((10 + a) % 10)) - (List.map (fun q => q.1 * U ((10 + a) % 10) ((10 + a) % 10) q.2) l).sum) = …
      simp [Nat.mod_eq_of_lt (Finset.mem_range.1 k),two_mul]
    --> ⊢ ∑ a ∈ range 10, 2 * ((TT (o a)) (o a) - (List.map (fun q => q.1 * U a a q.2) l).sum) = …
    have e a : (l.map fun q => q.1*U a a q.2).sum=∑ i ∈ range n, ∑ j ∈ range n, C a i*C a j*(g i).ov (g j)*(l.map fun q => q.1*W ((g i).pr (g j)).s (ds ((g i).pr (g j)).c q.2)).sum := by
      clear h
      induction l with
      --> ⊢ (List.map (fun q => q.1 * U a a q.2) []).sum = ∑ i ∈ range n, ∑ j ∈ range n, C a i * C a j * (g i).ov (g j) * (List.map … []).sum
      | nil => simp
      --> q : ℝ × Space
      --> ih : (List.map (fun q => q.1 * U a a q.2) l).sum = ∑ i ∈ range n, ∑ j ∈ range n, C a i * C a j * (g i).ov (g j) * (List.map (fun q => q.1 * W ((g i).pr (g j)).s (ds ((g i).pr (g j)).c q.2)) l).sum
      --> ⊢ (List.map (fun q => q.1 * U a a q.2) (q :: l)).sum = ∑ i ∈ range n, ∑ j ∈ range n, C a i * C a j * (g i).ov (g j) * (List.map … (q :: l)).sum
      | cons q l ih => simp only [List.map_cons,List.sum_cons,ih]; simp only [U,mul_sum,← sum_add_distrib]; exact sum_congr rfl fun _ _ => sum_congr rfl fun _ _ => by ring
    simp only [e,o,vec,Bsum,← sum_sub_distrib,hP,mul_sum,sum_mul,sum_comm (s:=range 10) (t:=range n)]; /-> ⊢ ∑ x ∈ range n, ∑ y ∈ range n, ∑ x_1 ∈ range 10, 2 * (C x_1 x * C x_1 y * (TT (g x).H) (g y).H - C x_1 x * C x_1 y * (g x).ov (g y) * (List.map (fun q => q.1 * W ((g x).pr (g y)).s (ds ((g x).pr (g y)).c q.2)) l).sum) = ∑ x ∈ range n, ∑ x_1 ∈ range n, ∑ i ∈ range 10, 2 * (C i x * C i x_1) * … -/ cring2
  --> ⊢ (∑ i, ∑ j, (J (↑i % 10) (↑i % 10) (↑j % 10) (↑j % 10) - if ↑i < 10 ↔ ↑j < 10 then J (↑i % 10) (↑j % 10) (↑j % 10) (↑i % 10) else 0)) / 2 = ∑ x ∈ range n, ∑ x_1 ∈ range n, (g x).ov (g x_1) * ∑ k ∈ range n, ∑ m ∈ range n, (2 * P x x_1 * P k m - P x m * P x_1 k) * (g k).ov (g m) * ((g k).pr (g m)).D ((g x).pr (g x_1))
  trans ∑ a ∈ range 10, ∑ b ∈ range 10, (2*J a a b b-J a b b a)
  --> ⊢ … = ∑ a ∈ range 10, ∑ b ∈ range 10, (2 * J a a b b - J a b b a)
  · let X (i j : ℕ) := J (i%10) (i%10) (j%10) (j%10)-if (i<10 ↔ j<10) then J (i%10) (j%10) (j%10) (i%10) else 0
    change (∑ i : Fin 20, ∑ j : Fin 20, X i j)/2=_
    --> ⊢ (∑ i, ∑ j, X ↑i ↑j) / 2 = ∑ a ∈ range 10, ∑ b ∈ range 10, (2 * J a a b b - J a b b a)
    rw [S fun i => ∑ j : Fin 20, X i j]; simp only [S (X _),← sum_add_distrib,Finset.sum_div]
    --> ⊢ ∑ x ∈ range 10, ∑ i ∈ range 10, (X x i + X x (10 + i) + (X (10 + x) i + X (10 + x) (10 + i))) / 2 = …
    refine sum_congr rfl fun a p => sum_congr rfl fun b q => ?_
    --> a : ℕ;  p : a ∈ range 10;  b : ℕ;  q : b ∈ range 10
    --> ⊢ (X a b + X a (10 + b) + (X (10 + a) b + X (10 + a) (10 + b))) / 2 = 2 * J a a b b - J a b b a
    simp at p q; simp [X,p,q,Nat.mod_eq_of_lt]; /-> p : a < 10;  q : b < 10  ⊢ (J a a b b - J a b b a + J a a b b + (J a a b b + (J a a b b - J a b b a))) / 2 = 2 * J a a b b - J a b b a -/ ring
  --> ⊢ ∑ a ∈ range 10, ∑ b ∈ range 10, (2 * J a a b b - J a b b a) = …
  have e i j k m : 2*P i j*P k m-P i m*P j k=∑ a ∈ range 10, ∑ b ∈ range 10, (2*(C a i*C a j*(C b k*C b m))-C a i*C a m*(C b j*C b k)) := by
    simp only [sum_sub_distrib,← mul_sum,← sum_mul,hP]; /-> ⊢ (2 * ∑ a ∈ range 10, C a i * C a j) * ∑ a ∈ range 10, C a k * C a m - (∑ a ∈ range 10, C a i * C a m) * ∑ a ∈ range 10, C a j * C a k = 2 * ((∑ a ∈ range 10, C a i * C a j) * ∑ a ∈ range 10, C a k * C a m) - (∑ a ∈ range 10, C a i * C a m) * ∑ a ∈ range 10, C a j * C a k -/ ring
  simp only [e,J,mul_sum,sum_mul,← sum_sub_distrib,sum_comm (s:=range 10) (t:=range n)]; cring2
def qd (n : ℕ) (x : ℕ → ℝ) (m : ℕ → ℕ → ℝ) := ∑ i ∈ range n, ∑ j ∈ range n, x i*m i j*x j
lemma qB (B : BF) (n c) (u v : ℕ → HS) : qd n c (fun i j => B (u i) (v j))=B (vec n c u) (vec n c v) := by simp only [vec,Bsum,qd]; /-> ⊢ ∑ x ∈ range n, ∑ x_1 ∈ range n, c x * (B (u x)) (v x_1) * c x_1 = ∑ i ∈ range n, ∑ j ∈ range n, c i * c j * (B (u i)) (v j) -/ cring
lemma qadd (n c) (a b : ℕ → ℕ → ℝ) : qd n c (fun i j => a i j+b i j)=qd n c a+qd n c b := by simp only [qd,← sum_add_distrib]; cring
lemma qsub (n c) (a b : ℕ → ℕ → ℝ) : qd n c (fun i j => a i j-b i j)=qd n c a-qd n c b := by simp only [qd,← sum_sub_distrib]; cring
lemma qmul (n c) (r : ℝ) (a : ℕ → ℕ → ℝ) : qd n c (fun i j => r*a i j)=r*qd n c a := by simp only [qd,mul_sum]; cring
lemma qdiv (n c) (r : ℝ) (a : ℕ → ℕ → ℝ) : qd n c (fun i j => a i j/r)=qd n c a/r := by simp only [qd,Finset.sum_div]; /-> ⊢ ∑ x ∈ range n, ∑ x_1 ∈ range n, c x * (a x x_1 / r) * c x_1 = ∑ x ∈ range n, ∑ i ∈ range n, c x * a x i * c i / r -/ cring
lemma qdi (n c) (r : ℕ → ℝ) : qd n c (fun i j => if i=j then r i else 0)=∑ i ∈ range n, r i*c i^2 := sum_congr rfl fun i h => by simp at h; simp [h]; ring
lemma qsum (n c m) (a : ℕ → ℕ → ℕ → ℝ) : qd n c (fun i j => ∑ k ∈ range m, a k i j)=∑ k ∈ range m, qd n c (a k) := by
  simp only [qd,mul_sum,sum_mul,sum_comm (s:=range m) (t:=range n)]
lemma vvec (m n c) (C : ℕ → ℕ → ℝ) (g) : vec m c (fun a => vec n (C a) g)=vec n (fun i => ∑ a ∈ range m, c a*C a i) g := by
  simp only [vec,Finset.smul_sum,Finset.sum_smul,smul_smul]; /-> ⊢ ∑ i ∈ range m, ∑ x ∈ range n, (c i * C i x) • g x = ∑ x ∈ range n, ∑ i ∈ range m, (c i * C i x) • g x -/ exact sum_comm
def CC (P : Pot) (R : Space) (g h : Ga) := (∑ k ∈ range P.n, ∑ l ∈ range P.n, P.c k*g.ov (P.G R k)*(P.c l*h.ov (P.G R l))*(g.pr (P.G R k)).D (h.pr (P.G R l)))/(2*π)
lemma CCs (P R g h) : CC P R g h=CC P R h g := by
  unfold CC; rw [sum_comm]; congr 1; /-> ⊢ ∑ y ∈ range P.n, ∑ x ∈ range P.n, P.c x * g.ov (P.G R x) * (P.c y * h.ov (P.G R y)) * (g.pr (P.G R x)).D (h.pr (P.G R y)) = ∑ k ∈ range P.n, ∑ l ∈ range P.n, P.c k * h.ov (P.G R k) * (P.c l * g.ov (P.G R l)) * (h.pr (P.G R k)).D (g.pr (P.G R l)) -/ exact sum_congr rfl fun _ _ => sum_congr rfl fun _ _ => by rw [Ga.Ds]; /-> x✝³ : ℕ;  x✝² : x✝³ ∈ range P.n;  x✝¹ : ℕ;  x✝ : x✝¹ ∈ range P.n  ⊢ P.c x✝¹ * g.ov (P.G R x✝¹) * (P.c x✝³ * h.ov (P.G R x✝³)) * (h.pr (P.G R x✝³)).D (g.pr (P.G R x✝¹)) = P.c x✝³ * h.ov (P.G R x✝³) * (P.c x✝¹ * g.ov (P.G R x✝¹)) * (h.pr (P.G R x✝³)).D (g.pr (P.G R x✝¹)) -/ ring
def Du (V : BF) (m : ℕ) (w : ℕ → HS) (D : ℕ → ℕ → ℝ) := ∀ c u, 2*V (vec m c w) u ≤ TT u u+qd m c D
lemma du (P : Pot) (R) (g : ℕ → Ga) (m n) (C : ℕ → ℕ → ℝ) : Du (P.V R) m (fun a => vec n (C a) fun i => (g i).H) fun a b => ∑ i ∈ range n, C a i*∑ j ∈ range n, C b j*CC P R (g i) (g j) := by
  intro c u
  --> c : ℕ → ℝ;  u : ↥HS
  --> ⊢ 2 * ((P.V R) (vec m c fun a => vec n (C a) fun i => (g i).H)) u ≤ (TT u) u + qd m c …
  have e : qd m c (fun a b => ∑ i ∈ range n, C a i*∑ j ∈ range n, C b j*CC P R (g i) (g j))=qd n (fun i => ∑ a ∈ range m, c a*C a i) fun i j => CC P R (g i) (g j) := by
    simp only [mul_sum,qsum]; refine sum_congr rfl fun i _ => sum_congr rfl fun j _ => ?_
    --> i : ℕ;  x✝¹ : i ∈ range n;  j : ℕ;  x✝ : j ∈ range n
    --> ⊢ (qd m c fun i_1 j_1 => C i_1 i * (C j_1 j * CC P R (g i) (g j))) = … i * (fun i j => CC P R (g i) (g j)) i j * (fun i => ∑ a ∈ range m, c a * C a i) j
    rw [sum_mul,Finset.sum_mul_sum,qd]; /-> ⊢ ∑ i_1 ∈ range m, ∑ j_1 ∈ range m, c i_1 * (C i_1 i * (C j_1 j * CC P R (g i) (g j))) * c j_1 = ∑ i_1 ∈ range m, ∑ j_1 ∈ range m, c i_1 * C i_1 i * (fun i j => CC P R (g i) (g j)) i j * (c j_1 * C j_1 j) -/ cring
  rw [e,vvec]; generalize (fun i => ∑ a ∈ range m, c a*C a i)=x
  --> x : ℕ → ℝ
  --> ⊢ 2 * ((P.V R) (vec n x fun i => (g i).H)) u ≤ (TT u) u + qd n x fun i j => CC P R (g i) (g j)
  have := dual (range n×ˢrange P.n) (fun p => x p.1*(P.c p.2*(g p.1).ov (P.G R p.2))) (fun p => (g p.1).pr (P.G R p.2)) u
  --> this : 2 * ∑ i ∈ range n ×ˢ range P.n, x i.1 * (P.c i.2 * (g i.1).ov (P.G R i.2)) * ∫ (x : Space), ((g i.1).pr (P.G R i.2)).f x * ↑u x ≤ (TT u) u + (∑ i ∈ range n ×ˢ range P.n, ∑ j ∈ range n ×ˢ range P.n, x i.1 * (P.c i.2 * (g i.1).ov (P.G R i.2)) * (x j.1 * (P.c j.2 * (g j.1).ov (P.G R j.2))) * ((g i.1).pr (P.G R i.2)).D ((g j.1).pr (P.G R j.2))) / (2 * π)
  simp only [Finset.sum_product] at this
  --> this : 2 * ∑ x_1 ∈ range n, ∑ x_2 ∈ range P.n, x x_1 * (P.c x_2 * (g x_1).ov (P.G R x_2)) * ∫ (x : Space), ((g x_1).pr (P.G R x_2)).f x * ↑u x ≤ (TT u) u + (∑ x_1 ∈ range n, ∑ x_2 ∈ range P.n, ∑ x_3 ∈ range n, ∑ x_4 ∈ range P.n, x x_1 * (P.c x_2 * (g x_1).ov (P.G R x_2)) * (x x_3 * (P.c x_4 * (g x_3).ov (P.G R x_4))) * ((g x_1).pr (P.G R x_2)).D ((g x_3).pr (P.G R x_4))) / (2 * π)
  refine le_trans (le_of_eq ?_) (this.trans_eq ?_)
  --> ⊢ … = 2 * ∑ x_1 ∈ range n, ∑ x_2 ∈ range P.n, x x_1 * (P.c x_2 * (g x_1).ov (P.G R x_2)) * ∫ (x : Space), ((g x_1).pr (P.G R x_2)).f x * ↑u x
  · simp only [← v1,Pot.Vl,mul_sum]; /-> ⊢ ∑ x_1 ∈ range n, ∑ i ∈ range P.n, 2 * (x x_1 * (P.c i * (g x_1).ov (P.G R i) * ∫ (x : Space), ((g x_1).pr (P.G R i)).f x * ↑u x)) = ∑ x_1 ∈ range n, ∑ i ∈ range P.n, 2 * (x x_1 * (P.c i * (g x_1).ov (P.G R i)) * ∫ (x : Space), ((g x_1).pr (P.G R i)).f x * ↑u x) -/ cring
  --> ⊢ (TT u) u + (∑ x_1 ∈ range n, ∑ x_2 ∈ range P.n, ∑ x_3 ∈ range n, ∑ x_4 ∈ range P.n, x x_1 * (P.c x_2 * (g x_1).ov (P.G R x_2)) * (x x_3 * (P.c x_4 * (g x_3).ov (P.G R x_4))) * ((g x_1).pr (P.G R x_2)).D ((g x_3).pr (P.G R x_4))) / (2 * π) = …
  · congr 1; simp only [qd,CC,Finset.sum_div,mul_sum,sum_mul,sum_comm (s:=range P.n) (t:=range n)]; cring
macro "bil" "at" h:ident : tactic => `(tactic| simp only [map_add,map_sub,map_smul,LinearMap.add_apply,LinearMap.sub_apply,LinearMap.smul_apply,smul_eq_mul] at $h:ident)
lemma Du.res {V m w D} (h : Du V m w D) (c u z) {d : ℝ} (d0 : 0<d) : 2*(V (vec m c w) u-TT z u) ≤ d*TT u u+(qd m c D-2*V (vec m c w) z+TT z z)/d := by
  have k := h c (d•u+z); bil at k; rw [Ts u z] at k
  --> k : 2 * (d * (V (vec m c w)) u + (V (vec m c w)) z) ≤ d * (d * (TT u) u + (TT z) u) + (d * (TT z) u + (TT z) z) + qd m c D
  field_simp; /-> ⊢ 2 * ((V (vec m c w)) u - (TT z) u) * d ≤ d ^ 2 * (TT u) u + (qd m c D - 2 * (V (vec m c w)) z + (TT z) z) -/ linarith
def At (V : BF) (n : ℕ) (g : ℕ → HS) (m : ℕ) (w : ℕ → HS) (e : ℝ) := ∀ c u, (∀ i ∈ range n, TT (g i) u=0) → V (vec m c w+u) (vec m c w+u) ≤ ∑ a ∈ range m, c a^2+e*TT u u
lemma vz {n g u} (h : ∀ i ∈ range n, TT (g i) u=0) (c) : TT (vec n c g) u=0 := by rw [← v1]; /-> ⊢ ∑ i ∈ range n, c i * (TT (g i)) u = 0 -/ exact Finset.sum_eq_zero fun i k => by simp [h i k]
lemma atomic (P : Pot) (R) {ι : Type} [Fintype ι] (F : HS →ₗ[ℝ] (ι → ℝ)) {e d : ℝ} (hF : ∀ f, F f=0 → P.V R f f ≤ e*TT f f) (d0 : 0<d) {n m k : ℕ} (hk : Fintype.card ι=k)
    {g w v x y z : ℕ → HS} {D} (Z : ℕ → ℕ → ℝ) (hv : ∀ a, v a=if a < m then w a else 0) (hy : ∀ a, y a=v a-x a) (hz : ∀ a, z a=vec n (Z a) g-e•x a) (hD : Du (P.V R) (m+k) y D)
    (p1 : ∀ c, 0 ≤ qd k c fun a b => P.V R (x (m+a)) (x (m+b))-e*TT (x (m+a)) (x (m+b))-if a=b then 1 else 0)
    (p2 : ∀ c, 0 ≤ qd (m+k) c fun a b => (if a=b then (if a < m then 1 else 0) else 0)-P.V R (v a) (v b)-e*TT (x a) (x b)+P.V R (x a) (x b)-(D a b-2*P.V R (y a) (z b)+TT (z a) (z b))/d) :
    At (P.V R) n g m w (e+d) := by
  intro c u o
  --> c : ℕ → ℝ;  u : ↥HS;  o : ∀ i ∈ range n, (TT (g i)) u = 0
  --> ⊢ ((P.V R) (vec m c w + u)) (vec m c w + u) ≤ ∑ a ∈ range m, c a ^ 2 + (e + d) * (TT u) u
  simp only [qsub,qadd,qmul,qdiv,qB,qdi] at p1 p2
  --> p1 : ∀ (c : ℕ → ℝ), 0 ≤ ((P.V R) (vec k c fun i => x (m + i))) (vec k c fun i => x (m + i)) - e * (TT (vec k c fun i => x (m + i))) (vec k c fun i => x (m + i)) - ∑ i ∈ range k, 1 * c i ^ 2
  --> p2 : ∀ (c : ℕ → ℝ), 0 ≤ ∑ i ∈ range (m + k), (if i < m then 1 else 0) * c i ^ 2 - ((P.V R) (vec (m + k) c v)) (vec (m + k) c v) - e * (TT (vec (m + k) c x)) (vec (m + k) c x) + ((P.V R) (vec (m + k) c x)) (vec (m + k) c x) - (qd (m + k) c D - 2 * ((P.V R) (vec (m + k) c y)) (vec (m + k) c z) + (TT (vec (m + k) c z)) (vec (m + k) c z)) / d
  let L := Fintype.linearCombination ℝ fun a : Fin k => x (m+a)
  let ex (b : Fin k → ℝ) (a : ℕ) := if h : a<k then b ⟨a,h⟩ else 0
  have Le b : L b=vec k (ex b) fun a => x (m+a) := by simp [L,vec,ex,Finset.sum_range,Fintype.linearCombination_apply]
  have inj : Function.Injective (F ∘ₗ L) := (injective_iff_map_eq_zero _).2 fun b h => by
    --> b : Fin k → ℝ;  h : (F ∘ₗ L) b = 0  ⊢ b = 0
    have a := hF (L b) h; have p := p1 (ex b); rw [← Le] at p
    --> a : ((P.V R) (L b)) (L b) ≤ e * (TT (L b)) (L b)
    --> p : 0 ≤ ((P.V R) (L b)) (L b) - e * (TT (L b)) (L b) - ∑ i ∈ range k, 1 * ex b i ^ 2
    simp [Finset.sum_range,ex] at p
    --> p : ∑ x, b x ^ 2 ≤ ((P.V R) (L b)) (L b) - e * (TT (L b)) (L b)
    ext i; have := Finset.single_le_sum (fun i _ => sq_nonneg (b i)) (Finset.mem_univ i)
    --> i : Fin k;  this : b i ^ 2 ≤ ∑ x, b x ^ 2  ⊢ b i = 0 i
    exact (sq_nonpos_iff _).1 (by linarith)
  obtain ⟨b,hb⟩ := (LinearMap.injective_iff_surjective_of_finrank_eq_finrank (by simp [hk])).1 inj (-F (u+vec m c x))
  --> b : Fin k → ℝ;  hb : (F ∘ₗ L) b = -F (u + vec m c x)
  let C a := if a < m then c a else ex b (a-m)
  have sp f : vec (m+k) C f=vec m c f+vec k (ex b) fun a => f (m+a) := by
    simp only [vec,Finset.sum_range_add]; /-> ⊢ ∑ i ∈ range m, C i • f i + ∑ x ∈ range k, C (m + x) • f (m + x) = ∑ i ∈ range m, c i • f i + ∑ x ∈ range k, ex b x • f (m + x) -/ congr 1 <;> exact sum_congr rfl fun a h => by simp at h; simp [C,h]
  have ev : vec (m+k) C v=vec m c w := by
    rw [sp]; simp [vec,hv]; /-> ⊢ (∑ x ∈ range m, if x < m then c x • w x else 0) = ∑ i ∈ range m, c i • w i -/ exact sum_congr rfl fun a h => by simp at h; /-> a : ℕ;  h : a < m  ⊢ (if a < m then c a • w a else 0) = c a • w a -/ simp [h]
  have ey : vec (m+k) C y=vec m c w-vec (m+k) C x := by rw [← ev]; /-> ⊢ vec (m + k) C y = vec (m + k) C v - vec (m + k) C x -/ simp [vec,hy,smul_sub]
  have ez : TT (vec (m+k) C z) u= -e*TT (vec (m+k) C x) u := by
    rw [← v1,← v1,mul_sum]; simp only [hz,map_sub,LinearMap.sub_apply,vz o,map_smul,LinearMap.smul_apply,smul_eq_mul]; /-> ⊢ ∑ x_1 ∈ range (m + k), C x_1 * (0 - e * (TT (x x_1)) u) = ∑ i ∈ range (m + k), -e * (C i * (TT (x i)) u) -/ cring
  have ec : ∑ i ∈ range (m+k), (if i < m then 1 else 0)*C i^2=∑ a ∈ range m, c a^2 := by
    simp [Finset.sum_range_add]; /-> ⊢ (∑ x ∈ range m, if x < m then C x ^ 2 else 0) = ∑ a ∈ range m, c a ^ 2 -/ exact sum_congr rfl fun a h => by simp at h; /-> a : ℕ;  h : a < m  ⊢ (if a < m then C a ^ 2 else 0) = c a ^ 2 -/ simp [h,C]
  have a := hF (u+vec (m+k) C x) (by rw [sp,← Le,← add_assoc,map_add,show F (L b)=_ from hb]; /-> ⊢ F (u + vec m c x) + -F (u + vec m c x) = 0 -/ abel)
  --> a : ((P.V R) (u + vec (m + k) C x)) (u + vec (m + k) C x) ≤ e * (TT (u + vec (m + k) C x)) (u + vec (m + k) C x)
  have r := hD.res C u (vec (m+k) C z) d0
  --> r : 2 * (((P.V R) (vec (m + k) C y)) u - (TT (vec (m + k) C z)) u) ≤ d * (TT u) u + (qd (m + k) C D - 2 * ((P.V R) (vec (m + k) C y)) (vec (m + k) C z) + (TT (vec (m + k) C z)) (vec (m + k) C z)) / d
  have p := p2 C
  --> p : 0 ≤ ∑ i ∈ range (m + k), (if i < m then 1 else 0) * C i ^ 2 - ((P.V R) (vec (m + k) C v)) (vec (m + k) C v) - e * (TT (vec (m + k) C x)) (vec (m + k) C x) + ((P.V R) (vec (m + k) C x)) (vec (m + k) C x) - (qd (m + k) C D - 2 * ((P.V R) (vec (m + k) C y)) (vec (m + k) C z) + (TT (vec (m + k) C z)) (vec (m + k) C z)) / d
  rw [ev,ec] at p; rw [ez] at r; nth_rewrite 1 [ey] at r
  --> r : 2 * (((P.V R) (vec m c w - vec (m + k) C x)) u - -e * (TT (vec (m + k) C x)) u) ≤ …
  --> p : 0 ≤ ∑ a ∈ range m, c a ^ 2 - ((P.V R) (vec m c w)) (vec m c w) - … + … - …
  bil at a; bil at r; rw [Ts u (vec ..),P.Vs R u (vec ..)] at a
  --> a : ((P.V R) u) u + ((P.V R) (vec (m + k) C x)) u + (((P.V R) (vec (m + k) C x)) u + ((P.V R) (vec (m + k) C x)) (vec (m + k) C x)) ≤ e * ((TT u) u + (TT (vec (m + k) C x)) u + ((TT (vec (m + k) C x)) u + (TT (vec (m + k) C x)) (vec (m + k) C x)))
  --> r : 2 * (((P.V R) (vec m c w)) u - ((P.V R) (vec (m + k) C x)) u - -e * (TT (vec (m + k) C x)) u) ≤ …
  simp only [map_add,LinearMap.add_apply]; rw [P.Vs R u (vec ..)]; /-> ⊢ ((P.V R) (vec m c w)) (vec m c w) + ((P.V R) (vec m c w)) u + (((P.V R) (vec m c w)) u + ((P.V R) u) u) ≤ … -/ linarith
def Ga.sh (g : Ga) (R : Space) : Ga := ⟨g.s,g.c+R,g.h⟩
lemma At.sh {P : Pot} {n m e} {g : ℕ → Ga} {C : ℕ → ℕ → ℝ} (h : At (P.V 0) n (fun i => (g i).H) m (fun a => vec n (C a) fun i => (g i).H) e) (R) :
    At (P.V R) n (fun i => ((g i).sh R).H) m (fun a => vec n (C a) fun i => ((g i).sh R).H) e := by
  have p (f : Fn) k : pd k (fun x => f (x+R))=fun x => pd k f (x+R) := by ext x; /-> x : Space  ⊢ pd k (fun x => f (x + R)) x = pd k f (x + R) -/ simp [pd,fderiv_comp_add_right]
  have mp := measurePreserving_add_right volume R
  --> mp : MeasurePreserving (fun x => x + R) volume volume
  let t : HS →ₗ[ℝ] HS := ⟨⟨fun f => ⟨fun x => f.1 (x+R),(h1 f).comp (by fun_prop),(h2 f).comp_measurePreserving mp,fun k => by rw [p]; exact (h3 f k).comp_measurePreserving mp⟩,fun _ _ => rfl⟩,fun _ _ => rfl⟩
  have tv f : (t f).1=fun x => f.1 (x+R) := rfl
  have a f g : TT f g=TT (t f) (t g) := by rw [← (hT _ _).2,← (hT _ _).2,← integral_add_right_eq_self _ R]; /-> ⊢ ∫ (x : Space), (∑ k, pd k (↑f) (x + R) * pd k (↑g) (x + R)) / 2 ∂volume = ∫ (x : Space), (∑ k, pd k (↑(t f)) x * pd k (↑(t g)) x) / 2 -/ simp only [tv,p]
  have b f g : P.V R f g=P.V 0 (t f) (t g) := by rw [Pot.V,Pot.V,← (hV _ _ _).2,← (hV _ _ _).2,← integral_add_right_eq_self _ R]; /-> ⊢ ∫ (x : Space), P.f (ds (x + R) R) * (↑f (x + R) * ↑g (x + R)) ∂volume = ∫ (x : Space), P.f (ds x 0) * (↑(t f) x * ↑(t g) x) -/ simp [tv,dsn]
  have d (g : Ga) : t (g.sh R).H=g.H := by ext x; /-> x : Space  ⊢ ↑(t (g.sh R).H) x = ↑g.H x -/ simp [tv,Ga.f,Ga.sh,dsn]
  intro c u o
  --> c : ℕ → ℝ;  u : ↥HS;  o : ∀ i ∈ range n, (TT ((fun i => ((g i).sh R).H) i)) u = 0
  --> ⊢ ((P.V R) ((vec m c fun a => vec n (C a) fun i => ((g i).sh R).H) + u)) ((vec m c fun a => vec n (C a) fun i => ((g i).sh R).H) + u) ≤ ∑ a ∈ range m, c a ^ 2 + e * (TT u) u
  rw [a,b]
  --> ⊢ ((P.V 0) (t …)) (t …) ≤ ∑ a ∈ range m, c a ^ 2 + e * (TT (t u)) (t u)
  have : t (vec m c (fun a => vec n (C a) fun i => ((g i).sh R).H)+u)=vec m c (fun a => vec n (C a) fun i => (g i).H)+t u := by simp only [vec,map_add,map_sum,map_smul,d]
  rw [this]; /-> ⊢ ((P.V 0) ((vec m c fun a => vec n (C a) fun i => (g i).H) + t u)) ((vec m c fun a => vec n (C a) fun i => (g i).H) + t u) ≤ … -/ exact h c _ fun i k => by beta_reduce; rw [← d,← a]; /-> i : ℕ;  k : i ∈ range n  ⊢ (TT ((g i).sh R).H) u = 0 -/ exact o i k
def red (V : BF) (m : ℕ) (w : ℕ → HS) : BF := V-∑ a ∈ range m, (V (w a)).smulRight (V (w a))
lemma reda (V : BF) (m) (w : ℕ → HS) (f g) : V f g-∑ a ∈ range m, V (w a) f*V (w a) g=red V m w f g := by simp [red]
lemma reds {V : BF} (h : ∀ f g, V f g=V g f) (m w f g) : red V m w f g=red V m w g f := by simp only [← reda,h f,mul_comm]
lemma single {P : Pot} {R n g m w e} (h : At (P.V R) n g m w e) {k x D} (hD : Du (P.V R) k x D) {z : ℕ → HS} {t s : ℝ} (t0 : 0<t) (s0 : 0<s)
    (p : ∀ c, 0 ≤ qd k c fun a b => (if a=b then 1 else 0)-red (P.V R) m w (x a) (x b)-(D a b-2*P.V R (x a) (z b)+TT (z a) (z b))/t)
    (u v) (o : ∀ i ∈ range n, TT (g i) v=0) (oz : ∀ a, TT (z a) v=0) :
    P.V R (u+v) (u+v) ≤ P.V R u u+red (red (P.V R) m w) k x u u/s+(e+s*(e+t))*TT v v := by
  let c a := red (P.V R) m w (x a) u
  have p := p c
  --> p : 0 ≤ qd k c fun a b => (if a = b then 1 else 0) - ((red (P.V R) m w) (x a)) (x b) - (D a b - 2 * ((P.V R) (x a)) (z b) + (TT (z a)) (z b)) / t
  simp only [qsub,qadd,qmul,qdiv,qB,qdi,one_mul,sq] at p
  --> p : 0 ≤ ∑ x ∈ range k, c x * c x - ((red (P.V R) m w) (vec k c x)) (vec k c x) - (qd k c D - 2 * ((P.V R) (vec k c x)) (vec k c z) + (TT (vec k c z)) (vec k c z)) / t
  have r := hD.res c (s•v) (vec k c z) t0
  --> r : 2 * (((P.V R) (vec k c x)) (s • v) - (TT (vec k c z)) (s • v)) ≤ t * (TT (s • v)) (s • v) + (qd k c D - 2 * ((P.V R) (vec k c x)) (vec k c z) + (TT (vec k c z)) (vec k c z)) / t
  bil at r; rw [vz fun a _ => oz a] at r
  --> r : 2 * (s * ((P.V R) (vec k c x)) v - s * 0) ≤ t * (s * (s * (TT v) v)) + …
  have e1 : ∑ a ∈ range k, c a*c a=_ := v1 (red (P.V R) m w) k c x u
  --> e1 : ∑ a ∈ range k, c a * c a = ((red (P.V R) m w) (vec k c x)) u
  have e2 : _-∑ a ∈ range k, c a*c a=_ := reda (red (P.V R) m w) k x u u
  --> e2 : ((red (P.V R) m w) u) u - ∑ a ∈ range k, c a * c a = ((red (red (P.V R) m w) k x) u) u
  generalize vec k c x=E at *
  --> E : ↥HS
  --> p : 0 ≤ ∑ x ∈ range k, c x * c x - ((red (P.V R) m w) E) E - (qd k c D - 2 * ((P.V R) E) (vec k c z) + (TT (vec k c z)) (vec k c z)) / t
  --> r : 2 * (s * ((P.V R) E) v - s * 0) ≤ t * (s * (s * (TT v) v)) + (qd k c D - 2 * ((P.V R) E) (vec k c z) + (TT (vec k c z)) (vec k c z)) / t
  --> e1 : ∑ a ∈ range k, c a * c a = ((red (P.V R) m w) E) u
  let b a := P.V R (w a) (u-E)
  have e3 : ∑ a ∈ range m, b a*b a=_ := v1 (P.V R) m b w (u-E)
  --> e3 : ∑ a ∈ range m, b a * b a = ((P.V R) (vec m b w)) (u - E)
  have e4 : _-∑ a ∈ range m, b a*b a=_ := reda (P.V R) m w (u-E) (u-E)
  --> e4 : ((P.V R) (u - E)) (u - E) - ∑ a ∈ range m, b a * b a = ((red (P.V R) m w) (u - E)) (u - E)
  have a := h b (s•v) fun i k => by simp [o i k]
  --> a : ((P.V R) (vec m b w + s • v)) (vec m b w + s • v) ≤ ∑ a ∈ range m, b a ^ 2 + e * (TT (s • v)) (s • v)
  simp only [sq] at a
  --> a : ((P.V R) (vec m b w + s • v)) (vec m b w + s • v) ≤ ∑ x ∈ range m, b x * b x + e * (TT (s • v)) (s • v)
  generalize vec m b w=X at *
  --> X : ↥HS;  e3 : ∑ a ∈ range m, b a * b a = ((P.V R) X) (u - E)
  --> a : ((P.V R) (X + s • v)) (X + s • v) ≤ ∑ x ∈ range m, b x * b x + e * (TT (s • v)) (s • v)
  have a0 : P.V R v v ≤ e*TT v v := by simpa [vec] using h 0 v o
  have q := P.Vp R (u-E-X-s•v)
  --> q : 0 ≤ ((P.V R) (u - E - X - s • v)) (u - E - X - s • v)
  bil at a; bil at e3; bil at e4; bil at q
  --> a : ((P.V R) X) X + s * ((P.V R) v) X + s * (((P.V R) X) v + s * ((P.V R) v) v) ≤ ∑ x ∈ range m, b x * b x + e * (s * (s * (TT v) v))
  --> e3 : ∑ a ∈ range m, b a * b a = ((P.V R) X) u - ((P.V R) X) E
  --> e4 : ((P.V R) u) u - ((P.V R) E) u - (((P.V R) u) E - ((P.V R) E) E) - ∑ a ∈ range m, b a * b a = ((red (P.V R) m w) u) u - ((red (P.V R) m w) E) u - (((red (P.V R) m w) u) E - ((red (P.V R) m w) E) E)
  --> q : 0 ≤ ((P.V R) u) u - ((P.V R) E) u - ((P.V R) X) u - s * ((P.V R) v) u - (((P.V R) u) E - ((P.V R) E) E - ((P.V R) X) E - s * ((P.V R) v) E) - (((P.V R) u) X - ((P.V R) E) X - ((P.V R) X) X - s * ((P.V R) v) X) - s * (((P.V R) u) v - ((P.V R) E) v - ((P.V R) X) v - s * ((P.V R) v) v)
  simp only [map_add,LinearMap.add_apply,P.Vs R v u,P.Vs R v E,P.Vs R v X,P.Vs R u X,P.Vs R E X,reds (P.Vs R) m w u E] at a e4 q ⊢
  --> a : ((P.V R) X) X + s * ((P.V R) X) v + … ≤ …
  --> e4 : … = … - (((red (P.V R) m w) E) u - ((red (P.V R) m w) E) E)
  --> q : 0 ≤ … - s * ((P.V R) u) v - (… - s * ((P.V R) E) v) - (((P.V R) X) u - ((P.V R) X) E - ((P.V R) X) X - s * ((P.V R) X) v) - …
  --> ⊢ ((P.V R) u) u + ((P.V R) u) v + (((P.V R) u) v + ((P.V R) v) v) ≤ …
  field_simp
  --> ⊢ (((P.V R) u) u + ((P.V R) u) v + (((P.V R) u) v + ((P.V R) v) v)) * s ≤ ((P.V R) u) u * s + ((red (red (P.V R) m w) k x) u) u + s * (e + s * (e + t)) * (TT v) v
  linear_combination q+a+s*a0+r+p+2*e1+e2+2*e3+e4
lemma point (na n m : ℕ) (P : ℕ → Pot) (R : ℕ → Space) (g : ℕ → Ga) (B : ℕ → HS → HS → ℝ) (e : ℕ → ℝ) (d : ℕ → ℕ → ℝ) {α τ : ℝ}
    (h : ∀ A ∈ range na, ∀ u v, (∀ i ∈ range n, TT (g i).H v=0) → (P A).V (R A) (u+v) (u+v) ≤ B A u u+e A*TT v v) (he : ∑ A ∈ range na, e A ≤ α)
    (p : ∀ c, let u := vec n c fun i => (g i).H; 0 ≤ α*TT u u-∑ A ∈ range na, B A u u+(TT u u-red TT m (fun a => vec n (d a) fun i => (g i).H) u u))
    (t : ∑ a ∈ range m, ∑ i ∈ range n, d a i*∑ j ∈ range n, d a j*tn2 ((g i).s+(g j).s) (ds (g i).c (g j).c) ≤ τ) :
    QQ α (fun x => ∑ A ∈ range na, (P A).f (ds x (R A))) τ := by
  refine ⟨Fin m,inferInstance,fun a x => ∑ i ∈ range n, d a i*(g i).t x,fun a => ⟨by unfold Ga.t tn; fun_prop,memLp_finset_sum _ fun i _ => (g i).sqt.const_mul _⟩,le_of_eq_of_le ?_ t,fun f c => ?_⟩
  --> ⊢ ∑ i, ∫ (x : Space), (fun a x => ∑ i ∈ range n, d (↑a) i * (g i).t x) i x ^ 2 = ∑ a ∈ range m, ∑ i ∈ range n, d a i * ∑ j ∈ range n, d a j * tn2 ((g i).s + (g j).s) (ds (g i).c (g j).c)
  · rw [Finset.sum_range]; refine sum_congr rfl fun a _ => ((HI.sum (range n) fun i _ => (HI.sum (range n) fun j _ => ((g i).tt (g j)).mul (d a j)).mul (d a i)).cg (fun x => ?_) rfl).2
    --> a : Fin m;  x✝ : a ∈ Finset.univ;  x : Space
    --> ⊢ ∑ i ∈ range n, d (↑a) i * ∑ i_1 ∈ range n, d (↑a) i_1 * ((g i).t x * (g i_1).t x) = … a x ^ 2
    rw [sq,Finset.sum_mul_sum]; simp only [mul_sum]; /-> ⊢ ∑ x_1 ∈ range n, ∑ i ∈ range n, d (↑a) x_1 * (d (↑a) i * ((g x_1).t x * (g i).t x)) = ∑ i ∈ range n, ∑ j ∈ range n, d (↑a) i * (g i).t x * (d (↑a) j * (g j).t x) -/ cring
  --> f : Space → ℝ;  c : CS f
  --> ⊢ 0 ≤ Fm (fun x => α) … f + ∑ i, (∫ (x : Space), (fun a x => ∑ i ∈ range n, d (↑a) i * (g i).t x) i x * f x) ^ 2
  obtain ⟨F,rfl⟩ : ∃ F : HS, F.1=f := ⟨⟨f,csH c.1 c.2⟩,rfl⟩
  --> ⊢ 0 ≤ Fm (fun x => α) … ↑F + ∑ i, (∫ (x : Space), … * ↑F x) ^ 2
  have e1 a : ∫ x, (∑ i ∈ range n, d a i*(g i).t x)*F.1 x=TT (vec n (d a) fun i => (g i).H) F :=
    ((HI.sum (range n) fun i _ => ((g i).Tt F).mul (d a i)).cg (fun x => by rw [sum_mul]; cring) (v1 ..)).2
  have e2 : Fm (fun _ => α) (fun x => ∑ A ∈ range na, (P A).f (ds x (R A))) F.1=α*TT F F-∑ A ∈ range na, (P A).V (R A) F F :=
    ((((hT F F).mul α).sub (HI.sum (range na) fun A _ => hV ((P A).b (R A)) F F)).cg (fun x => by simp only [den,sq,← mul_sum,← sum_mul]; ring) rfl).2
  --> e2 : Fm (fun x => α) (fun x => ∑ A ∈ range na, (P A).f (ds x (R A))) ↑F = α * (TT F) F - ∑ A ∈ range na, (((P A).V (R A)) F) F
  simp only [e1,e2]
  --> ⊢ 0 ≤ α * (TT F) F - ∑ A ∈ range na, (((P A).V (R A)) F) F + ∑ x, (TT (vec n (d ↑x) fun i => (g i).H)) F ^ 2
  obtain ⟨x,o⟩ : ∃ x, ∀ i ∈ range n, TT (g i).H (F-vec n x fun i => (g i).H)=0 := by
    obtain ⟨E,_,_,_,j,hj⟩ := embT
    --> E : Type;  w✝² : NormedAddCommGroup E;  w✝¹ : InnerProductSpace ℝ E;  w✝ : CompleteSpace E
    --> j : ↥HS → E;  hj : ∀ (f g : ↥HS), inner ℝ (j f) (j g) = 2 * (TT f) g
    let K := Submodule.span ℝ ((fun i => j (g i).H) '' (range n : Finset ℕ))
    have : FiniteDimensional ℝ K := .span_of_finite ℝ (Set.toFinite _)
    obtain ⟨y,a,b⟩ := Submodule.HasOrthogonalProjection.exists_orthogonal (K:=K) (j F)
    --> y : E;  a : y ∈ K;  b : j F - y ∈ Kᗮ
    obtain ⟨x,rfl⟩ := (Submodule.mem_span_image_finset_iff_exists_fun' ℝ).1 a
    --> x : ℕ → ℝ;  a : ∑ i ∈ range n, x i • j (g i).H ∈ K;  b : j F - ∑ i ∈ range n, x i • j (g i).H ∈ Kᗮ
    refine ⟨x,fun i k => ?_⟩
    --> i : ℕ;  k : i ∈ range n
    have := b _ (Submodule.subset_span ⟨i,k,rfl⟩)
    --> this : inner ℝ ((fun i => j (g i).H) i) (j F - ∑ i ∈ range n, x i • j (g i).H) = 0
    simp only [inner_sub_right,inner_sum,real_inner_smul_right,hj,mul_left_comm _ (2:ℝ),← mul_sum,v2] at this
    --> this : 2 * (TT (g i).H) F - 2 * (TT (g i).H) (vec n x fun i => (g i).H) = 0
    rw [map_sub]; /-> ⊢ (TT (g i).H) F - (TT (g i).H) (vec n x fun i => (g i).H) = 0 -/ linarith
  have p := p x; have z := vz o x
  --> p : let u := vec n x fun i => (g i).H; …
  --> z : (TT (vec n x fun i => (g i).H)) (F - vec n x fun i => (g i).H) = 0
  simp only [← reda] at p
  --> p : 0 ≤ α * (TT (vec n x fun i => (g i).H)) (vec n x fun i => (g i).H) - ∑ A ∈ range na, B A (vec n x fun i => (g i).H) (vec n x fun i => (g i).H) + ((TT (vec n x fun i => (g i).H)) (vec n x fun i => (g i).H) - ((TT (vec n x fun i => (g i).H)) (vec n x fun i => (g i).H) - ∑ a ∈ range m, (TT (vec n (d a) fun i => (g i).H)) (vec n x fun i => (g i).H) * (TT (vec n (d a) fun i => (g i).H)) (vec n x fun i => (g i).H)))
  generalize vec n x _=u at *
  --> u : ↥HS;  o : ∀ i ∈ range n, (TT (g i).H) (F - u) = 0;  z : (TT u) (F - u) = 0
  --> p : 0 ≤ α * (TT u) u - ∑ A ∈ range na, B A u u + ((TT u) u - ((TT u) u - ∑ a ∈ range m, (TT (vec n (d a) fun i => (g i).H)) u * (TT (vec n (d a) fun i => (g i).H)) u))
  obtain ⟨v,rfl⟩ : ∃ v, F=u+v := ⟨F-u,by simp⟩
  --> ⊢ 0 ≤ α * (TT (u + v)) (u + v) - ∑ A ∈ range na, (((P A).V (R A)) (u + v)) (u + v) + ∑ x, … (u + v) ^ 2
  simp only [add_sub_cancel_left] at o z
  --> o : ∀ i ∈ range n, (TT (g i).H) v = 0;  z : (TT u) v = 0
  have s := sum_le_sum fun A k => h A k u v o
  --> s : ∑ i ∈ range na, (((P i).V (R i)) (u + v)) (u + v) ≤ ∑ i ∈ range na, (B i u u + e i * (TT v) v)
  rw [sum_add_distrib,← sum_mul] at s
  --> s : ∑ i ∈ range na, (((P i).V (R i)) (u + v)) (u + v) ≤ ∑ x ∈ range na, B x u u + (∑ i ∈ range na, e i) * (TT v) v
  rw [Finset.sum_range (n:=m)] at p
  --> p : 0 ≤ … + ((TT u) u - ((TT u) u - ∑ i, (TT (vec n (d ↑i) fun i => (g i).H)) u * (TT (vec n (d ↑i) fun i => (g i).H)) u))
  simp only [map_add,LinearMap.add_apply,vz o,z,Ts v u,add_zero,sq] at s ⊢
  --> s : ∑ x ∈ range na, ((((P x).V (R x)) u) u + (((P x).V (R x)) v) u + ((((P x).V (R x)) u) v + (((P x).V (R x)) v) v)) ≤ …
  --> ⊢ 0 ≤ α * ((TT u) u + (0 + (TT v) v)) - ∑ x ∈ range na, ((((P x).V (R x)) u) u + (((P x).V (R x)) v) u + ((((P x).V (R x)) u) v + (((P x).V (R x)) v) v)) + ∑ x, … u * (TT (vec n (d ↑x) fun i => (g i).H)) u
  linarith [mul_le_mul_of_nonneg_right he (Tp v)]
end
section
namespace Numerics
set_option maxHeartbeats 400000
set_option maxRecDepth 10000
lemma fgE : fg=gn := rfl
lemma ftE : ft=tn := rfl
lemma ft2E : ft2=tn2 := rfl
lemma fWE {s} (h : 0<s) (d) : fW s d=W s d := by
  have q := sqrt_pos.2 h
  --> q : 0 < √s
  unfold fW W; split_ifs with k
  --> k : d < 1e-12 * s
  --> ⊢ 2 / √π * boys 0 (d / s) / √s = 2 / √π * ∫ (t : ℝ) in 0..(√s)⁻¹, rexp (-d * t ^ 2)
  · have := intervalIntegral.integral_comp_div (a:=0) (b:=1) (fun t => exp (-d*t^2)) q.ne'
    --> this : ∫ (x : ℝ) in 0..1, rexp (-d * (x / √s) ^ 2) = √s • ∫ (x : ℝ) in 0 / √s..1 / √s, rexp (-d * x ^ 2)
    simp only [div_pow,sq_sqrt h.le,zero_div,one_div,smul_eq_mul] at this
    --> this : ∫ (x : ℝ) in 0..1, rexp (-d * (x ^ 2 / s)) = √s * ∫ (x : ℝ) in 0..(√s)⁻¹, rexp (-d * x ^ 2)
    rw [mul_div_assoc]; congr 1; rw [div_eq_iff q.ne',mul_comm,← this,boys]; congr 1; ext t; /-> t : ℝ  ⊢ t ^ (2 * 0) * rexp (-(d / s) * t ^ 2) = rexp (-d * (t ^ 2 / s)) -/ ring_nf
  --> k : ¬d < 1e-12 * s  ⊢ erf √(d / s) / √d = 2 / √π * ∫ (t : ℝ) in 0..(√s)⁻¹, rexp (-d * t ^ 2)
  · have d0 : 0<d := by linarith
    have := intervalIntegral.integral_comp_mul_left (a:=0) (b:=(√s)⁻¹) (fun t => exp (-t^2)) (sqrt_pos.2 d0).ne'
    --> this : ∫ (x : ℝ) in 0..(√s)⁻¹, rexp (-(√d * x) ^ 2) = (√d)⁻¹ • ∫ (x : ℝ) in √d * 0..√d * (√s)⁻¹, rexp (-x ^ 2)
    simp only [mul_pow,sq_sqrt d0.le,mul_zero,smul_eq_mul] at this
    --> this : ∫ (x : ℝ) in 0..(√s)⁻¹, rexp (-(d * x ^ 2)) = (√d)⁻¹ * ∫ (x : ℝ) in 0..√d * (√s)⁻¹, rexp (-x ^ 2)
    simp only [neg_mul,this,erf,sqrt_div d0.le,div_eq_mul_inv (√d)]; ring
def PP (t : ℕ) : Pot := ⟨13,pc t,ps t,fun _ => abs_nonneg _,fun _ => exp_pos _⟩
lemma pfE (t) : pf t=(PP t).f := rfl
lemma pgE (t) : pg t=(PP t).g := rfl
def ga (p : ℕ) : Ga := ⟨sw p,!₂[oc p 0,oc p 1,oc p 2],exp_pos _⟩
lemma fTE (g h : Ga) : fT g.s (g.c 0) (g.c 1) (g.c 2) h.s (h.c 0) (h.c 1) (h.c 2)=TT g.H h.H := (g.T h).symm
lemma fVE (t) (R : Space) (g h : Ga) : fV t (R 0) (R 1) (R 2) g.s (g.c 0) (g.c 1) (g.c 2) h.s (h.c 0) (h.c 1) (h.c 2)=(PP t).V R g.H h.H := by
  rw [Pot.Vg]; /-> ⊢ … = g.ov h * ∑ l ∈ range (PP t).n, (PP t).c l * (g.pr h).ov ((PP t).G R l) -/ rfl
lemma fCE (t) (R : Space) (g h : Ga) : fC t (R 0) (R 1) (R 2) g.s (g.c 0) (g.c 1) (g.c 2) h.s (h.c 0) (h.c 1) (h.c 2)=CC (PP t) R g h := by
  have e (g h : Ga) : g.D h=fW (g.s+h.s) (ds g.c h.c) := (fWE (add_pos g.h h.h) _).symm
  simp only [CC,e]; /-> ⊢ … = (∑ x ∈ range (PP t).n, ∑ x_1 ∈ range (PP t).n, (PP t).c x * g.ov ((PP t).G R x) * ((PP t).c x_1 * h.ov ((PP t).G R x_1)) * fW ((g.pr ((PP t).G R x)).s + (h.pr ((PP t).G R x_1)).s) (ds (g.pr ((PP t).G R x)).c (h.pr ((PP t).G R x_1)).c)) / (2 * π) -/ rfl
lemma fold (h : ℕ) {f F : ℕ → ℕ → ℝ} (t : ℕ → ℕ → ℝ) (ht : ∀ r c, t r c=if r<c then f r (c-1) else f (c+h) (r+h)) (e : ∀ i j, f i j=F i j) (s : ∀ i j, F i j=F j i) (i j) :
    (if min i j<h then t (min i j) (max i j+1) else t (max i j-h) (min i j-h))=F i j := by
  trans F (min i j) (max i j)
  --> ⊢ (if min i j < h then t (min i j) (max i j + 1) else t (max i j - h) (min i j - h)) = F (min i j) (max i j)
  · simp only [ht,e]; /-> ⊢ (if min i j < h then if min i j < max i j + 1 then F (min i j) (max i j + 1 - 1) else F (max i j + 1 + h) (min i j + h) else if max i j - h < min i j - h then F (max i j - h) (min i j - h - 1) else F (min i j - h + h) (max i j - h + h)) = F (min i j) (max i j) -/ split_ifs <;> first | omega | (congr 1 <;> omega)
  --> ⊢ F (min i j) (max i j) = F i j
  · rcases le_total i j with k|k <;> simp [k,s j i]
lemma qtri (n c) (f : ℕ → ℕ → ℝ) (s : ∀ i j, f i j=f j i) : qd n c (fun i j => if j < i then 2*f i j else if j=i then f i j else 0)=qd n c f := by
  have t (f : ℕ → ℕ → ℝ) : qd n c f=qd n c fun i j => (f i j+f j i)/2 := by
    have : qd n c (fun i j => f j i)=qd n c f := by rw [qd,sum_comm,qd]; /-> ⊢ ∑ y ∈ range n, ∑ x ∈ range n, c x * f y x * c y = ∑ i ∈ range n, ∑ j ∈ range n, c i * f i j * c j -/ cring2
    rw [qdiv,qadd,this]; /-> ⊢ qd n c f = (qd n c f + qd n c f) / 2 -/ ring
  rw [t]; congr 1; ext i j; have := s i j; /-> i j : ℕ;  this : f i j = f j i  ⊢ ((if j < i then 2 * f i j else if j = i then f i j else 0) + if i < j then 2 * f j i else if i = j then f j i else 0) / 2 = f i j -/ grind
lemma vcg {n c} {g h : ℕ → HS} (e : ∀ i<n, g i=h i) : vec n c g=vec n c h := sum_congr rfl fun i k => by rw [e i (by simpa using k)]
lemma vtr {n m} (h : n ≤ m) (c : ℕ → ℝ) (g) : vec m (fun i => if i<n then c i else 0) g=vec n c g := by
  obtain ⟨k,rfl⟩ := Nat.exists_eq_add_of_le h
  --> k : ℕ;  h : n ≤ n + k  ⊢ vec (n + k) (fun i => if i < n then c i else 0) g = vec n c g
  simp [vec,Finset.sum_range_add]; /-> ⊢ (∑ x ∈ range n, if x < n then c x • g x else 0) = ∑ i ∈ range n, c i • g i -/ exact sum_congr rfl fun i k => by simp at k; /-> h : n ≤ n + k✝;  i : ℕ;  k : i < n  ⊢ (if i < n then c i • g i else 0) = c i • g i -/ simp [k]
lemma vsub (n) (a b : ℕ → ℝ) (g) : vec n (fun i => a i-b i) g=vec n a g-vec n b g := by simp only [vec,← sum_sub_distrib]; /-> ⊢ ∑ x ∈ range n, (a x - b x) • g x = ∑ x ∈ range n, (a x • g x - b x • g x) -/ exact sum_congr rfl fun i _ => sub_smul (a i) (b i) (g i)
lemma vmul (n) (a : ℝ) (b : ℕ → ℝ) (g) : vec n (fun i => a*b i) g=a•vec n b g := by simp [vec,mul_smul,Finset.smul_sum]
lemma vze (n g) : vec n (fun _ => 0) g=0 := by simp [vec]
lemma mr {i n : ℕ} (h : i ∈ range n) : i<n := Finset.mem_range.1 h
lemma psdE (n m) : psd n m ↔ ∀ c, 0 ≤ qd n c m := Iff.rfl
lemma atomF (F : Facts) (t) (ht : t<2) : At ((PP t).V 0) 74 (fun i => (ga (t*80+i)).H) 52 (fun a => vec 74 (wc t a) fun i => (ga (t*80+i)).H) (e1 t+de t) := by
  obtain ⟨-,-,-,-,⟨r0,r1,h⟩,p,-⟩ := F
  --> r0 : rr 0 = 0;  r1 : 0 < rr 13999
  --> h : ∀ t < 2, 0 < e0 t ∧ 0 < de t ∧ nm t 4 = 0 ∧ ∑ l ∈ range 4, nm t l * (2 * l + 1) = 50 ∧ (∀ k < 13, ps t k ≤ rr 13999 ^ 2) ∧ ∀ l < 5, 0 ≤ rG t l 13999 ∧ ∀ i < 13999, 0 ≤ rr i ∧ rr i < rr (i + 1) ∧ (∀ b < 2, rq t l i b ≤ ↑l * (↑l + 1)) ∧ (rG t l (i + 1) ≤ rK t l i ∨ (∑ j ∈ range (nm t l), if rn t l j = i + 1 then 1 else 0) ≠ 0)
  --> p : ∀ t < 2, (psd 50 fun a b => gV t 1 1 (52 + a) (52 + b) - e1 t * gT t 1 1 (52 + a) (52 + b) - if a = b then 1 else 0) ∧ psd 102 fun a b => (if a = b then if a < 52 then 1 else 0 else 0) - gV t 0 0 a b - e1 t * gT t 1 1 a b + gV t 1 1 a b - (gC t 2 2 a b - 2 * gV t 2 3 a b + gT t 3 3 a b) / de t
  obtain ⟨ep,dp,m4,ms,tl,R⟩ := h t ht
  --> ep : 0 < e0 t;  dp : 0 < de t;  m4 : nm t 4 = 0;  ms : ∑ l ∈ range 4, nm t l * (2 * l + 1) = 50
  --> tl : ∀ k < 13, ps t k ≤ rr 13999 ^ 2
  --> R : ∀ l < 5, 0 ≤ rG t l 13999 ∧ ∀ i < 13999, 0 ≤ rr i ∧ rr i < rr (i + 1) ∧ (∀ b < 2, rq t l i b ≤ ↑l * (↑l + 1)) ∧ (rG t l (i + 1) ≤ rK t l i ∨ (∑ j ∈ range (nm t l), if rn t l j = i + 1 then 1 else 0) ≠ 0)
  obtain ⟨p1,p2⟩ := p t ht
  --> p1 : psd 50 fun a b => gV t 1 1 (52 + a) (52 + b) - e1 t * gT t 1 1 (52 + a) (52 + b) - if a = b then 1 else 0
  --> p2 : psd 102 fun a b => (if a = b then if a < 52 then 1 else 0 else 0) - gV t 0 0 a b - e1 t * gT t 1 1 a b + gV t 1 1 a b - (gC t 2 2 a b - 2 * gV t 2 3 a b + gT t 3 3 a b) / de t
  obtain ⟨L,hL⟩ := count (PP t) ep (n:=13999) (r:=rr) (m:=nm t) (G:=rG t) (K:=rK t) (nd:=rn t) (fun l k => ⟨(R l (mr k)).1,fun i m => by
    --> l : ℕ;  k : l ∈ range 5;  i : ℕ;  m : i ∈ range 13999
    --> ⊢ 0 ≤ rr i ∧ rr i < rr (i + 1) ∧ (∀ b ∈ range 2, have g := if b = 0 then rG t l i else rK t l i; g + rr (i + b) * ((rK t l i - rG t l i) / (rr (i + 1) - rr i)) + g ^ 2 + 2 * rr (i + 1) ^ 2 * (fun d => (PP t).f d / e0 t) (rr i ^ 2) ≤ ↑l * (↑l + 1)) ∧ (rG t l (i + 1) ≤ rK t l i ∨ ∃ j < nm t l, rn t l j = i + 1)
    obtain ⟨a,b,c,d⟩ := (R l (mr k)).2 i (mr m)
    --> a : 0 ≤ rr i;  b : rr i < rr (i + 1);  c : ∀ b < 2, rq t l i b ≤ ↑l * (↑l + 1)
    --> d : rG t l (i + 1) ≤ rK t l i ∨ (∑ j ∈ range (nm t l), if rn t l j = i + 1 then 1 else 0) ≠ 0
    exact ⟨a,b,fun b k => c b (mr k),d.imp id fun h => by simpa using h⟩⟩) m4 r0 r1 (fun d => (PP t).tail (by positivity) fun k m => tl k (mr m)) (mul_nonneg (Pot.p _ _) (sq_nonneg _))
  --> L : ↥HS →ₗ[ℝ] (l : Fin 4) × Fin (nm t ↑l) × Fin (2 * ↑l + 1) → ℝ
  --> hL : ∀ (f : ↥HS), L f = 0 → (((PP t).V 0) f) f ≤ (e0 t + 8 * ((PP t).f (rr 13999 ^ 2) * rr 13999 ^ 2)) * (TT f) f
  have a : ∀ i j, aT t i j=TT (ga (ai t i)).H (ga (ai t j)).H := fold 250 (f:=aTf t) (aTt t) (fun _ _ => rfl) (fun i j => fTE (ga _) (ga _)) fun _ _ => Ts _ _
  have b : ∀ i j, aV t i j=(PP t).V 0 (ga (ai t i)).H (ga (ai t j)).H := fold 250 (f:=aVf t) (aVt t) (fun _ _ => rfl) (fun i j => fVE t 0 (ga _) (ga _)) fun _ _ => Pot.Vs ..
  have c : ∀ i j, aC t i j=CC (PP t) 0 (ga (ai t i)) (ga (ai t j)) := fold 250 (f:=aCf t) (aCt t) (fun _ _ => rfl) (fun i j => fCE t 0 (ga _) (ga _)) fun _ _ => CCs ..
  simp only [psdE,gV,gT,gC,bV,bT,bC,a,b,c,v1,v2,Nat.cast_one,Nat.cast_zero] at p1 p2
  --> p1 : ∀ (c : ℕ → ℝ), 0 ≤ qd 50 c fun a b => (((PP t).V 0) (vec 499 (cf t 1 (52 + a)) fun i => (ga (ai t i)).H)) (vec 499 (cf t 1 (52 + b)) fun i => (ga (ai t i)).H) - e1 t * (TT (vec 499 (cf t 1 (52 + a)) fun i => (ga (ai t i)).H)) (vec 499 (cf t 1 (52 + b)) fun i => (ga (ai t i)).H) - if a = b then 1 else 0
  let u s a := vec 499 (cf t s a) fun i => (ga (ai t i)).H
  have e (c : ℕ → ℝ) : vec 499 (fun i => if i<74 then c i else 0) (fun i => (ga (ai t i)).H)=vec 74 c fun i => (ga (t*80+i)).H := (vtr (by omega) _ _).trans (vcg fun i h => by simp [ai,h])
  refine atomic (PP t) 0 L (e:=e1 t) hL dp (k:=50) (by simp only [← ms,Finset.sum_range]; simp) (v:=u 0) (x:=u 1) (y:=u 2) (z:=u 3) (zc t) (fun a => ?_) (fun a => ?_) (fun a => ?_) (du (PP t) 0 (fun i => ga (ai t i)) _ 499 (cf t 2)) p1 p2 <;> unfold u cf
  --> a : ℕ
  --> ⊢ (vec 499 (fun i => if 0 = 0 then cv t a i else if 0 = 1 then xc t a i else if 0 = 2 then cv t a i - xc t a i else (if i < 74 then zc t a i else 0) - e1 t * xc t a i) fun i => (ga (ai t i)).H) = if a < 52 then … else 0
  · by_cases h : a<52 <;> simp [cv,h,e,vze]
  --> a : ℕ  ⊢ (long)
  · simp [vsub]
  --> a : ℕ  ⊢ (long)
  · simp [vsub,vmul,e]
def RR (k A : ℕ) := vy (Ry k A) (Rz k A)
def gp (k A p : ℕ) := (ga p).sh (RR k A)
def gm (k i : ℕ) := gp k (i/74) (mi i)
def gx (k A l : ℕ) := gp k (eA A l) (ei A l)
lemma gpc (k A p) : (gp k A p).s=sw p ∧ (gp k A p).c 0=oc p 0 ∧ (gp k A p).c 1=oc p 1+Ry k A ∧ (gp k A p).c 2=oc p 2+Rz k A := ⟨rfl,add_zero _,rfl,rfl⟩
lemma RRc (k A) : RR k A 0=0 ∧ RR k A 1=Ry k A ∧ RR k A 2=Rz k A := ⟨rfl,rfl,rfl⟩
lemma qVE (k A p B q C) : qV k A p B q C=(PP (A%2)).V (RR k A) (gp k B p).H (gp k C q).H := by
  have : 0<sw p := exp_pos _
  have : 0<sw q := exp_pos _
  have e x a : x+k3 q p*(a-x)=fm (sw p) (sw q) x a := by unfold k3 fm; field_simp; /-> ⊢ (x * (sw q + sw p) + sw p * (a - x)) * (sw p + sw q) = (sw q + sw p) * (x * sw q + sw p * a) -/ ring
  have r (a b : ℝ) : -1/a*b= -b/a := by ring
  rw [← fVE]; simp only [gpc,RRc,qV,fV,e,mul_sum,k1,k2,r,fg,fd,sub_zero,sub_sq_comm (oc q 0),sub_sq_comm (oc q _+_)]
  refine sum_congr rfl fun l _ => ?_
  --> l : ℕ;  x✝ : l ∈ range 13  ⊢ (long)
  simp only [div_eq_mul_inv]; ac_rfl
lemma pointF (F : Facts) (k) (hk : k<NP) : QQ (va k) (fun x => ∑ A ∈ range (na k), (PP (A%2)).f (ds x (RR k A))) (vt k) := by
  obtain ⟨-,s0,he,p1,tr,p2⟩ := F.2.2.2.2.2.2.2.1 k hk
  --> s0 : 0 < vs k
  --> he : ∑ A ∈ range (na k), (e1 (A % 2) + de (A % 2) + vs k * (e1 (A % 2) + de (A % 2) + 2e-2)) ≤ va k
  --> p1 : ∀ A < 3, psd 8 fun a b => pR k A a b;  tr : pD k ≤ vt k
  --> p2 : psd 222 fun i j => if j < i then 2 * pH k i j else if j = i then pH k i j else 0
  have a : ∀ i j, pT k i j=TT (gm k i).H (gm k j).H := fold 111 (f:=pTf k) (pTt k) (fun _ _ => rfl) (fun i j => by simp only [← fTE,gm,gpc,pTf]) fun _ _ => Ts _ _
  have b A : ∀ i j, pV k A i j=(PP (A%2)).V (RR k A) (gm k i).H (gm k j).H := fold 111 (f:=pVf k A) (pVt k A) (fun _ _ => rfl) (fun i j => qVE ..) fun _ _ => Pot.Vs ..
  have c A : ∀ i j, pC k A i j=CC (PP (A%2)) (RR k A) (gx k A i) (gx k A j) := fold 6 (f:=pCf k A) (pCt k A) (fun _ _ => rfl) (fun i j => by simp only [← fCE,gx,gpc,RRc,pCf]) fun _ _ => CCs ..
  have d A i l : pE k A i l=(PP (A%2)).V (RR k A) (gx k A l).H (gm k i).H := qVE ..
  have e A i j : pEE k A i j=(PP (A%2)).V (RR k A) (gx k A i).H (gx k A j).H := qVE ..
  let w A a := vec 74 (wc (A%2) a) fun j => (gm k (A*74+j)).H
  let x A b := vec 12 (ec k A b) fun l => (gx k A l).H
  let z r := vec 222 (pz k r) fun i => (gm k i).H
  have Y A i a : pY k A i a=(PP (A%2)).V (RR k A) (w A a) (gm k i).H := by simp only [pY,b,v1,w]
  have f A b i : pF k A b i=(PP (A%2)).V (RR k A) (x A b) (gm k i).H := by simp only [pF,d,v1,x]
  have G A b a : pG k A b a=(PP (A%2)).V (RR k A) (w A a) (x A b) := by rw [Pot.Vs]; /-> ⊢ pG k A b a = (((PP (A % 2)).V (RR k A)) (x A b)) (w A a) -/ simp only [pG,f,v2,w]
  have Q A i b : pQ k A i b=red ((PP (A%2)).V (RR k A)) 52 (w A) (x A b) (gm k i).H := by simp only [pQ,f,G,Y,reda]
  have Z i r : pZ k i r=TT (z r) (gm k i).H := by
    have : pZ k i r=∑ j ∈ range 222, pz k r j*pT k i j := by
      rw [pZ]; split_ifs with h
      --> h : md k + 24 ≤ r  ⊢ 0 = ∑ j ∈ range 222, pz k r j * pT k i j
      · exact (Finset.sum_eq_zero fun j _ => by rw [pz,if_pos h,zero_mul]).symm
      --> h : ¬md k + 24 ≤ r  ⊢ ∑ j ∈ range 222, pz k r j * pT k i j = ∑ j ∈ range 222, pz k r j * pT k i j
      · with_reducible rfl
    rw [Ts,this]; /-> ⊢ ∑ j ∈ range 222, pz k r j * pT k i j = (TT (gm k i).H) (z r) -/ simp only [a,v2,z]
  refine point (na k) 222 (md k) (fun A => PP (A%2)) (RR k) (gm k) (fun A u v => (PP (A%2)).V (RR k A) u v+red (red ((PP (A%2)).V (RR k A)) 52 (w A)) 8 (x A) u v/vs k) _ (pz k) (fun A hA u v o => ?_) he (fun c => ?_) (le_of_eq_of_le ?_ tr)
  --> A : ℕ;  hA : A ∈ range (na k);  u v : ↥HS;  o : ∀ i ∈ range 222, (TT (gm k i).H) v = 0
  --> ⊢ (((PP (A % 2)).V (RR k A)) (u + v)) (u + v) ≤ (((PP (A % 2)).V (RR k A)) u) u + ((red (red ((PP (A % 2)).V (RR k A)) 52 (w A)) 8 (x A)) u) u / vs k + (e1 (A % 2) + de (A % 2) + vs k * (e1 (A % 2) + de (A % 2) + 2e-2)) * (TT v) v
  · have A3 : A<3 := by have := mr hA; unfold na at this; /-> this : A < if k < 2 then 1 else if k < 4 then 2 else 3 -/ split_ifs at this <;> omega
    have g j (h : j<74) : ((ga (A%2*80+j)).sh (RR k A)).H=(gm k (A*74+j)).H := by
      rw [gm,mi,gp,show (A*74+j)/74=A by omega,show (A*74+j)%74=j by omega]
    have h := At.sh (g:=fun i => ga (A%2*80+i)) (atomF F (A%2) (by omega)) (RR k A)
    --> h : At ((PP (A % 2)).V (RR k A)) 74 (fun i => ((ga (A % 2 * 80 + i)).sh (RR k A)).H) 52 (fun a => vec 74 (wc (A % 2) a) fun i => ((ga (A % 2 * 80 + i)).sh (RR k A)).H) (e1 (A % 2) + de (A % 2))
    simp only [vcg g] at h
    --> h : At ((PP (A % 2)).V (RR k A)) 74 … 52 (fun a => vec 74 (wc (A % 2) a) fun i => (gm k (A * 74 + i)).H) (e1 (A % 2) + de (A % 2))
    refine single (w:=w A) (x:=x A) (z:=fun b => z (md k+A*8+b)) h (du _ _ (gx k A) 8 12 (ec k A)) (by norm_num) s0 ?_ u v (fun i m => by have := mr m; rw [g i this]; exact o _ (by simp; omega)) fun a => vz o _
    --> ⊢ ∀ (c : ℕ → ℝ), 0 ≤ qd 8 c fun a b => (if a = b then 1 else 0) - (… (x A a)) (x A b) - (∑ i ∈ range 12, ec k A a i * ∑ j ∈ range 12, ec k A b j * CC (PP (A % 2)) (RR k A) (gx k A i) (gx k A j) - 2 * (((PP (A % 2)).V (RR k A)) (x A a)) (z (md k + A * 8 + b)) + (TT (z (md k + A * 8 + a))) (z (md k + A * 8 + b))) / 2e-2
    have p := p1 A A3
    --> p : psd 8 fun a b => pR k A a b
    simp only [psdE,pR,Nat.cast_one,Nat.cast_zero,e,c,f,Z,Ts (z _) (gm _ _).H,v1,v2] at p
    simp only [G,x,reda] at p
    simp only [z] at p ⊢
    --> ⊢ ∀ (c : ℕ → ℝ), 0 ≤ qd 8 c fun a b => … - (… - 2 * (((PP (A % 2)).V (RR k A)) (x A a)) (vec 222 (pz k (md k + A * 8 + b)) fun i => (gm k i).H) + (TT (vec 222 (pz k (md k + A * 8 + a)) fun i => (gm k i).H)) (vec 222 (pz k (md k + A * 8 + b)) fun i => (gm k i).H)) / 2e-2
    exact p
  --> c : ℕ → ℝ
  --> ⊢ have u := vec 222 c fun i => (gm k i).H; 0 ≤ va k * (TT u) u - ∑ A ∈ range (na k), ((((PP (A % 2)).V (RR k A)) u) u + ((red (red ((PP (A % 2)).V (RR k A)) 52 (w A)) 8 (x A)) u) u / vs k) + ((TT u) u - ((red TT (md k) fun a => vec 222 (pz k a) fun i => (gm k i).H) u) u)
  · have p := (psdE _ _).1 p2 c
    --> p : 0 ≤ qd 222 c fun i j => if j < i then 2 * pH k i j else if j = i then pH k i j else 0
    have r (f g) : ∑ a ∈ range (md k), TT (z a) f*TT (z a) g=TT f g-red TT (md k) z f g := by rw [← reda,sub_sub_cancel]
    rw [qtri _ _ (fun i j => pH k i j) fun i j => by simp only [pH,a,b,Ts (gm k i).H,Pot.Vs _ _ (gm k i).H,mul_comm (pY k _ i _),mul_comm (pQ k _ i _),mul_comm (pZ k i _)]] at p
    --> p : 0 ≤ qd 222 c fun i j => pH k i j
    simp only [pH,a,b,Y,Q,Z,reda,r] at p
    --> p : 0 ≤ qd 222 c fun i j => va k * (TT (gm k i).H) (gm k j).H - ∑ x_1 ∈ range (na k), ((((PP (x_1 % 2)).V (RR k x_1)) (gm k i).H) (gm k j).H + ((red (red ((PP (x_1 % 2)).V (RR k x_1)) 52 (w x_1)) 8 (x x_1)) (gm k i).H) (gm k j).H / vs k) + ((TT (gm k i).H) (gm k j).H - ((red TT (md k) z) (gm k i).H) (gm k j).H)
    simp only [qadd,qsub,qmul,qdiv,qsum,qB] at p
    exact p
  --> ⊢ ∑ a ∈ range (md k), ∑ i ∈ range 222, pz k a i * ∑ j ∈ range 222, pz k a j * tn2 ((gm k i).s + (gm k j).s) (ds (gm k i).c (gm k j).c) = pD k
  · have m i j : pM k i j=tn2 ((gm k i).s+(gm k j).s) (ds (gm k i).c (gm k j).c) := by simp only [pM,fT2,ft2E,fd,ds,gm,gpc]
    have q n (c : ℕ → ℝ) (f : ℕ → ℕ → ℝ) : ∑ i ∈ range n, c i*∑ j ∈ range n, c j*f i j=qd n c f := by simp only [qd,mul_sum]; /-> ⊢ ∑ x ∈ range n, ∑ i ∈ range n, c x * (c i * f x i) = ∑ i ∈ range n, ∑ j ∈ range n, c i * f i j * c j -/ exact sum_congr rfl fun _ _ => sum_congr rfl fun _ _ => by ring
    simp only [pD,q,← m]
    --> ⊢ ∑ x ∈ range (md k), qd 222 (pz k x) (pM k) = ∑ x ∈ range (md k), qd 222 (pz k x) fun i j => if j < i then 2 * pM k i j else if j = i then pM k i j else 0
    exact sum_congr rfl fun a _ => (qtri _ _ _ fun i j => by rw [m,m,add_comm,dsc]).symm
def NA (f A : ℕ) := vy (ay f A) (az f A)
abbrev GG := Good (PP 0) (PP 1) (PP 2) (PP 3) al Cd
def Gd (f : ℕ) (y z : ℝ) := GG (NA f 0) (NA f 1) (vy y z)
lemma NA0 {f} (h : ang f=0) : NA f 0=vy 0 (-1.218) ∧ NA f 1=vy 0 0.914 := by simp [NA,ay,az,h]
lemma rNA (f g A) : rot 0 (ang f-ang g) (NA f A)=NA g A := rnu ..
lemma boxF (n) {y z} (y0 : nY n 0 ≤ y) (y1 : y ≤ nY n 1) (z0 : nZ n 0 ≤ z) (z1 : z ≤ nZ n 1) : (bx n 0 0 ≤ wy n y z ∧ wy n y z ≤ bx n 0 1) ∧ bx n 1 0 ≤ wz n y z ∧ wz n y z ≤ bx n 1 1 := by
  have m {l x h : ℝ} (p : l≤x) (q : x≤h) (c : ℝ) : |c*(x-(l+h)/2)| ≤ |c| *((h-l)/2) := by rw [abs_mul]; gcongr; rw [abs_le]; /-> ⊢ -((h - l) / 2) ≤ x - (l + h) / 2 ∧ x - (l + h) / 2 ≤ (h - l) / 2 -/ constructor <;> linarith
  obtain ⟨_,_⟩ := abs_le.1 (m y0 y1 (tr (nf n) 0)); obtain ⟨_,_⟩ := abs_le.1 (m y0 y1 (tr (nf n) 1))
  --> left✝¹ : -(|tr (nf n) 0| * ((nY n 1 - nY n 0) / 2)) ≤ tr (nf n) 0 * (y - (nY n 0 + nY n 1) / 2)
  --> right✝¹ : tr (nf n) 0 * (y - (nY n 0 + nY n 1) / 2) ≤ |tr (nf n) 0| * ((nY n 1 - nY n 0) / 2)
  --> left✝ : -(|tr (nf n) 1| * ((nY n 1 - nY n 0) / 2)) ≤ tr (nf n) 1 * (y - (nY n 0 + nY n 1) / 2)
  --> right✝ : tr (nf n) 1 * (y - (nY n 0 + nY n 1) / 2) ≤ |tr (nf n) 1| * ((nY n 1 - nY n 0) / 2)
  obtain ⟨_,_⟩ := abs_le.1 (m z0 z1 (tr (nf n) 0)); obtain ⟨_,_⟩ := abs_le.1 (m z0 z1 (tr (nf n) 1))
  --> left✝¹ : -(|tr (nf n) 0| * ((nZ n 1 - nZ n 0) / 2)) ≤ tr (nf n) 0 * (z - (nZ n 0 + nZ n 1) / 2)
  --> right✝¹ : tr (nf n) 0 * (z - (nZ n 0 + nZ n 1) / 2) ≤ |tr (nf n) 0| * ((nZ n 1 - nZ n 0) / 2)
  --> left✝ : -(|tr (nf n) 1| * ((nZ n 1 - nZ n 0) / 2)) ≤ tr (nf n) 1 * (z - (nZ n 0 + nZ n 1) / 2)
  --> right✝ : tr (nf n) 1 * (z - (nZ n 0 + nZ n 1) / 2) ≤ |tr (nf n) 1| * ((nZ n 1 - nZ n 0) / 2)
  refine ⟨⟨?_,?_⟩,?_,?_⟩ <;> simp [bx,wy,wz,ce] <;> linarith
lemma cover (F : Facts) : ∀ p, GG (vy 0 (-1.218)) (vy 0 0.914) p := by
  have pt := pointF F
  --> pt : ∀ k < NP, QQ (va k) (fun x => ∑ A ∈ range (na k), (PP (A % 2)).f (ds x (RR k A))) (vt k)
  obtain ⟨⟨-,-,a0⟩,-,-,-,-,-,-,-,⟨n4,v4,a20,a1,a3,f0,f2,f1,fm⟩,nd,⟨rt,b1,b2,b3,b4⟩,-⟩ := F
  --> a0 : 0 ≤ al;  n4 : 4 ≤ NP;  v4 : ∀ k < 4, vl k = 1 ∧ ang (vf k) = 0;  a20 : va 2 + va 0 ≤ al
  --> a1 : va 1 ≤ al;  a3 : va 3 ≤ al;  f0 : 0 < fp 0;  f2 : 0 < fp 2;  f1 : 1 < fp 2 * fp 1
  --> fm : 2 * (vt 3 + vt 1) + 20 * (al * (π / 2 * fp 2) ^ 2 / 2 + pf 0 (fp 0 ^ 2) + pf 1 (fp 0 ^ 2)) ≤ Cd
  --> rt : ang 0 = 0;  b1 : nY NN 0 ≤ 0;  b2 : Rf ≤ nY NN 1;  b3 : nZ NN 0 ≤ -Rf;  b4 : Rf ≤ nZ NN 1
  have one k (h : k<2) p : QQ (va k) (fun x => (PP 0).f (ds x p)) (vt k) := trl (A:=RR k 0) (by simpa [na,h] using pt k (by omega)) p
  have two k (h : k<4) (l : ¬k<2) f : QQ (va k) (fun x => (PP 0).f (ds x (NA f 0))+(PP 1).f (ds x (NA f 1))) (vt k) := by
    have e A (a : A<2) : RR k A=rot 0 (ang f-ang (vf k)) (NA f A) := by rw [rNA]; /-> ⊢ RR k A = NA (vf k) A -/ simp [RR,NA,Ry,Rz,a,(v4 k h).1]
    simpa [na,h,l,Finset.sum_range_succ,e,dsU] using simil (pt k (by omega)) (rot 0 (ang f-ang (vf k))) one_pos 0
  have nv y z : ‖vy y z‖^2=y^2+z^2 := by simp [nsq,vy]
  have nn f A : ‖NA f A‖ ≤ 1.218 := le_of_sq_le_sq (by rw [NA,nv,ay,az]; split_ifs <;> nlinarith [sin_sq_add_cos_sq (ang f)]) (by norm_num)
  have fr f y z (h : Rf^2 ≤ y^2+z^2) : Gd f y z := far a0 ((two 3 (by omega) (by omega) f).le (by fun_prop) (by fun_prop) (fun _ => a3) (fun _ => le_rfl) le_rfl)
    ((one 1 (by omega) _).le (by fun_prop) (by fun_prop) (fun _ => a1) (fun _ => le_rfl) le_rfl) f2 f1 f0 (nn _ _) (nn _ _) (le_of_sq_le_sq (by rwa [nv]) (norm_nonneg _)) fm
  have K n : n<NN+1 → ∀ y z, nY n 0 ≤ y → y ≤ nY n 1 → nZ n 0 ≤ z → z ≤ nZ n 1 → Gd 0 y z := by
    induction n using Nat.strong_induction_on with | _ n ih => ?_
    --> ih : ∀ m < n, m < NN + 1 → ∀ (y z : ℝ), nY m 0 ≤ y → y ≤ nY m 1 → nZ m 0 ≤ z → z ≤ nZ m 1 → Gd 0 y z
    intro hn y z y0 y1 z0 z1
    --> hn : n < NN + 1;  y z : ℝ;  y0 : nY n 0 ≤ y;  y1 : y ≤ nY n 1;  z0 : nZ n 0 ≤ z;  z1 : z ≤ nZ n 1
    have h := nd n hn
    split_ifs at h
    --> h✝ : kd n = 0
    · obtain ⟨q0,e0,ke,H,G⟩ := h
      --> q0 : 0 < nq n;  e0 : 0 < ne n;  ke : ∀ j < 2, vr n j < nk n * ne n ^ 2
      --> G : ∀ i < 2, ∀ b < 2, ln n 0 i (bx n 0 b) < bx n 1 0 ∧ bx n 1 1 ≤ ln n 2 i (bx n 0 b) ∧ ∀ j < 2, ∀ m < 2, ln n (j + 1) m (bx n 0 b) - ln n j i (bx n 0 b) ≤ nh n j 0 ∧ bx n 1 1 - ln n j i (bx n 0 b) ≤ nh n j 1 ∧ ln n (j + 1) m (bx n 0 b) - bx n 1 0 ≤ nh n j 2
      have l1 : 1<nl n := lt_add_of_pos_right _ (exp_pos _)
      have r y z : rot 0 (ang 0-ang (nf n)) (vy y z)=vy (wy n y z) (wz n y z) := by simp [rvy,rt,wy,wz,tr]
      refine Good.iso (rot 0 (ang 0-ang (nf n))) ?_
      --> ⊢ Good (PP 0) (PP 1) (PP 2) (PP 3) al Cd ((rot 0 (ang 0 - ang (nf n))) (NA 0 0)) ((rot 0 (ang 0 - ang (nf n))) (NA 0 1)) ((rot 0 (ang 0 - ang (nf n))) (vy y z))
      rw [rNA,rNA,r]
      --> ⊢ Good (PP 0) (PP 1) (PP 2) (PP 3) al Cd (NA (nf n) 0) (NA (nf n) 1) (vy (wy n y z) (wz n y z))
      obtain ⟨⟨Y0,Y1⟩,Z0,Z1⟩ := boxF n y0 y1 z0 z1
      --> Y0 : bx n 0 0 ≤ wy n y z;  Y1 : wy n y z ≤ bx n 0 1;  Z0 : bx n 1 0 ≤ wz n y z
      --> Z1 : wz n y z ≤ bx n 1 1
      generalize wy n y z=Y at *; generalize wz n y z=Z at *
      --> Y : ℝ;  Y0 : bx n 0 0 ≤ Y;  Y1 : Y ≤ bx n 0 1;  Z : ℝ;  Z0 : bx n 1 0 ≤ Z;  Z1 : Z ≤ bx n 1 1
      --> ⊢ Good (PP 0) (PP 1) (PP 2) (PP 3) al Cd (NA (nf n) 0) (NA (nf n) 1) (vy Y Z)
      have V j (p : j<3) i (q : i<2) b (m : b<2) : Vx (PP 0) (PP 1) al (nl n) (NA (nf n) 0) (NA (nf n) 1) (vy (fy n (ev n j i b)) (fz n (ev n j i b)))
          (tang (PP 2) (PP 3) Cd (mid n 0) (mid n 1) (ds (vy (fy n (ev n j i b)) (fz n (ev n j i b))) (NA (nf n) 0)) (ds (vy (fy n (ev n j i b)) (fz n (ev n j i b))) (NA (nf n) 1))) := by
        obtain ⟨k4,kn,ea,el,et⟩ := ((H j p).2.2.2 i q).2.2 b m
        --> k4 : 4 ≤ ev n j i b / 2;  kn : ev n j i b / 2 < NP
        --> ea : va (ev n j i b / 2) * vl (ev n j i b / 2) ^ 2 ≤ al;  el : nl n ≤ vl (ev n j i b / 2)
        --> et : vt (ev n j i b / 2) ≤ tg n (fy n (ev n j i b)) (fz n (ev n j i b))
        generalize ev n j i b=w at *
        --> w : ℕ;  k4 : 4 ≤ w / 2;  kn : w / 2 < NP;  ea : va (w / 2) * vl (w / 2) ^ 2 ≤ al
        --> el : nl n ≤ vl (w / 2);  et : vt (w / 2) ≤ tg n (fy n w) (fz n w)
        --> ⊢ Vx (PP 0) (PP 1) al (nl n) (NA (nf n) 0) (NA (nf n) 1) (vy (fy n w) (fz n w)) (tang (PP 2) (PP 3) Cd (mid n 0) (mid n 1) (ds (vy (fy n w) (fz n w)) (NA (nf n) 0)) (ds (vy (fy n w) (fz n w)) (NA (nf n) 1)))
        refine Vx.mono (s:=vt (w/2)) ?_ a0 (by positivity) el (by simp only [NA,dvy]; /-> ⊢ vt (w / 2) ≤ tang (PP 2) (PP 3) Cd (mid n 0) (mid n 1) ((fy n w - ay (nf n) 0) ^ 2 + (fz n w - az (nf n) 0) ^ 2) ((fy n w - ay (nf n) 1) ^ 2 + (fz n w - az (nf n) 1) ^ 2) -/ exact et)
        --> ⊢ Vx (PP 0) (PP 1) al (vl (w / 2)) (NA (nf n) 0) (NA (nf n) 1) (vy (fy n w) (fz n w)) (vt (w / 2))
        rw [fy,fz,← r,← rNA 0 (nf n) 0,← rNA 0 (nf n) 1]
        --> ⊢ Vx (PP 0) (PP 1) al (vl (w / 2)) ((rot 0 (ang 0 - ang (nf n))) (NA 0 0)) ((rot 0 (ang 0 - ang (nf n))) (NA 0 1)) ((rot 0 (ang 0 - ang (nf n))) (vy (sy w) (uz (w / 2)))) (vt (w / 2))
        refine Vx.iso ?_ _
        --> ⊢ Vx (PP 0) (PP 1) al (vl (w / 2)) (NA 0 0) (NA 0 1) (vy (sy w) (uz (w / 2))) (vt (w / 2))
        have v : Vx (PP 0) (PP 1) al (vl (w/2)) (NA 0 0) (NA 0 1) (vy (uy (w/2)) (uz (w/2))) (vt (w/2)) := Vx.of (by linarith only [l1,el]) ea (by
          --> ⊢ QQ (va (w / 2)) (fun x => (PP 0).f (ds x ((√(vl (w / 2)))⁻¹ • NA 0 0)) + (PP 1).f (ds x ((√(vl (w / 2)))⁻¹ • NA 0 1)) + (PP 0).f (ds x ((√(vl (w / 2)))⁻¹ • vy (uy (w / 2)) (uz (w / 2))))) (vt (w / 2))
          have s (c y z : ℝ) : c⁻¹•vy y z=vy (y/c) (z/c) := by apply sext <;> simp [vy,div_eq_inv_mul]
          have : na (w/2)=3 := by unfold na; /-> ⊢ (if w / 2 < 2 then 1 else if w / 2 < 4 then 2 else 3) = 3 -/ split_ifs <;> omega
          simpa [this,Finset.sum_range_succ,RR,Ry,Rz,NA,s,vf] using pt _ kn)
        unfold sy; split_ifs; /-> h✝ : w % 2 = 0  ⊢ Vx (PP 0) (PP 1) al (vl (w / 2)) (NA 0 0) (NA 0 1) (vy (uy (w / 2)) (uz (w / 2))) (vt (w / 2)) -/ exact v
        --> h✝ : ¬w % 2 = 0
        --> ⊢ Vx (PP 0) (PP 1) al (vl (w / 2)) (NA 0 0) (NA 0 1) (vy (-uy (w / 2)) (uz (w / 2))) (vt (w / 2))
        have e y z : rot 2 π (vy y z)=vy (-y) z := by apply sext <;> simp [rota,rotf,vy]
        simpa only [NA0 rt,e,neg_zero] using v.iso (rot 2 π)
      have I j (p : j<3) : ∃ i<2, fy n (ev n j i 0) ≤ Y ∧ Y ≤ fy n (ev n j i 1) := by
        obtain ⟨a,b,c,-⟩ := H j p
        --> a : fy n (ev n j 0 0) ≤ bx n 0 0;  b : bx n 0 1 ≤ fy n (ev n j 1 1)
        --> c : ev n j 1 0 = ev n j 0 1 ∨ ev n j 1 0 = ev n j 0 0
        rcases le_total Y (fy n (ev n j 0 1)) with k|k
        --> k : Y ≤ fy n (ev n j 0 1)
        · exact ⟨0,by omega,a.trans Y0,k⟩
        --> k : fy n (ev n j 0 1) ≤ Y
        · exact ⟨1,by omega,by rcases c with c|c <;> rw [c] <;> linarith only [a,Y0,k],Y1.trans b⟩
      choose! i i2 ia ib using I
      --> i : ℕ → ℕ;  i2 : ∀ j < 3, i j < 2;  ia : ∀ j < 3, fy n (ev n j (i j) 0) ≤ Y
      --> ib : ∀ j < 3, Y ≤ fy n (ev n j (i j) 1)
      have E j (p : j<3) := have h := (H j p).2.2.2 _ (i2 j p); edge a0 l1 q0 h.1 (ia j p) (ib j p) (varE h.1 Y0 Y1) (by exact sub_pos.1 (h.2.1 0 (by omega))) (by exact sub_pos.1 (h.2.1 1 (by omega))) (V j p _ (i2 j p) 0 (by omega)) (V j p _ (i2 j p) 1 (by omega))
      obtain ⟨a,b,ap,bp,ab,eY⟩ := Icc_subset_segment (𝕜:=ℝ) ⟨Y0,Y1⟩
      --> a b : ℝ;  ap : 0 ≤ a;  bp : 0 ≤ b;  ab : a + b = 1;  eY : a • bx n 0 0 + b • bx n 0 1 = Y
      have L j i : ln n j i Y=a*ln n j i (bx n 0 0)+b*ln n j i (bx n 0 1) := by rw [← eY,eq_sub_of_add_eq ab]; simp only [ln,smul_eq_mul]; ring
      have g0 j p := G _ (i2 j p) 0 (by omega); have g1 j p := G _ (i2 j p) 1 (by omega)
      --> g0 : ∀ j < 3, ln n 0 (i j) (bx n 0 0) < bx n 1 0 ∧ bx n 1 1 ≤ ln n 2 (i j) (bx n 0 0) ∧ ∀ j_1 < 2, ∀ m < 2, ln n (j_1 + 1) m (bx n 0 0) - ln n j_1 (i j) (bx n 0 0) ≤ nh n j_1 0 ∧ bx n 1 1 - ln n j_1 (i j) (bx n 0 0) ≤ nh n j_1 1 ∧ ln n (j_1 + 1) m (bx n 0 0) - bx n 1 0 ≤ nh n j_1 2
      --> g1 : ∀ j < 3, ln n 0 (i j) (bx n 0 1) < bx n 1 0 ∧ bx n 1 1 ≤ ln n 2 (i j) (bx n 0 1) ∧ ∀ j_1 < 2, ∀ m < 2, ln n (j_1 + 1) m (bx n 0 1) - ln n j_1 (i j) (bx n 0 1) ≤ nh n j_1 0 ∧ bx n 1 1 - ln n j_1 (i j) (bx n 0 1) ≤ nh n j_1 1 ∧ ln n (j_1 + 1) m (bx n 0 1) - bx n 1 0 ≤ nh n j_1 2
      have eg A : gap n A ≤ |NA (nf n) A 1-Y| := max_le_max (sub_le_sub_left Y1 _) (by rw [neg_sub]; /-> A : ℕ  ⊢ bx n 0 0 - ay (nf n) A ≤ Y - (NA (nf n) A).ofLp 1 -/ exact sub_le_sub_right Y0 _)
      have VZ j (p : j<2) (u : ln n j (i j) Y<Z) (v : Z ≤ ln n (j+1) (i (j+1)) Y) : (Z-ln n j (i j) Y)*(ln n (j+1) (i (j+1)) Y-Z) ≤ vr n j := by
        have s := (g0 j (by omega)).2.2 j p _ (i2 (j+1) (by omega))
        --> s : ln n (j + 1) (i (j + 1)) (bx n 0 0) - ln n j (i j) (bx n 0 0) ≤ nh n j 0 ∧ bx n 1 1 - ln n j (i j) (bx n 0 0) ≤ nh n j 1 ∧ ln n (j + 1) (i (j + 1)) (bx n 0 0) - bx n 1 0 ≤ nh n j 2
        have t := (g1 j (by omega)).2.2 j p _ (i2 (j+1) (by omega))
        --> t : ln n (j + 1) (i (j + 1)) (bx n 0 1) - ln n j (i j) (bx n 0 1) ≤ nh n j 0 ∧ bx n 1 1 - ln n j (i j) (bx n 0 1) ≤ nh n j 1 ∧ ln n (j + 1) (i (j + 1)) (bx n 0 1) - bx n 1 0 ≤ nh n j 2
        refine varZ (sub_nonneg.2 u.le) (sub_nonneg.2 v) ?_ ?_ ?_ <;> simp only [L]
        --> ⊢ Z - (a * ln n j (i j) (bx n 0 0) + b * ln n j (i j) (bx n 0 1)) ≤ nh n j 1
        · linear_combination a*s.2.1+b*t.2.1+Z1+(nh n j 1-bx n 1 1)*ab
        --> ⊢ a * ln n (j + 1) (i (j + 1)) (bx n 0 0) + b * ln n (j + 1) (i (j + 1)) (bx n 0 1) - Z ≤ nh n j 2
        · linear_combination a*s.2.2+b*t.2.2+Z0+(nh n j 2+bx n 1 0)*ab
        --> ⊢ Z - (a * ln n j (i j) (bx n 0 0) + b * ln n j (i j) (bx n 0 1)) + (a * ln n (j + 1) (i (j + 1)) (bx n 0 0) + b * ln n (j + 1) (i (j + 1)) (bx n 0 1) - Z) ≤ nh n j 0
        · linear_combination a*s.1+b*t.1+nh n j 0*ab
      have Q j (p : j<2) (u : ln n j (i j) Y<Z) (v : Z ≤ ln n (j+1) (i (j+1)) Y) := cell (κ:=nk n) a0 l1 q0 e0 (by rw [nq]; ring) ((VZ j p u v).trans_lt (ke j p)) ((min_le_left _ _).trans (eg 0)) ((min_le_right _ _).trans (eg 1)) u v (E j (by omega)) (E (j+1) (by omega))
      --> Q : ∀ j < 2, ln n j (i j) Y < Z → Z ≤ ln n (j + 1) (i (j + 1)) Y → Good (PP 0) (PP 1) (PP 2) (PP 3) al Cd (NA (nf n) 0) (NA (nf n) 1) (vy Y Z)
      rcases le_or_gt Z (ln n 1 (i 1) Y) with k|k
      --> k : Z ≤ ln n 1 (i 1) Y
      · refine Q 0 (by omega) (lt_of_lt_of_le ?_ Z0) k
        --> ⊢ ln n 0 (i 0) Y < bx n 1 0
        rw [L]; /-> ⊢ a * ln n 0 (i 0) (bx n 0 0) + b * ln n 0 (i 0) (bx n 0 1) < bx n 1 0 -/ exact convex_Iio (𝕜:=ℝ) (bx n 1 0) (g0 0 (by omega)).1 (g1 0 (by omega)).1 ap bp ab
      --> k : ln n 1 (i 1) Y < Z
      · refine Q 1 (by omega) k (Z1.trans ?_)
        --> ⊢ bx n 1 1 ≤ ln n (1 + 1) (i (1 + 1)) Y
        rw [L]; /-> ⊢ bx n 1 1 ≤ a * ln n (1 + 1) (i (1 + 1)) (bx n 0 0) + b * ln n (1 + 1) (i (1 + 1)) (bx n 0 1) -/ exact convex_Ici (𝕜:=ℝ) (bx n 1 1) (g0 2 (by omega)).2.1 (g1 2 (by omega)).2.1 ap bp ab
    --> h✝¹ : ¬kd n = 0;  h✝ : kd n = 1
    --> h : ch n 0 < n ∧ ch n 1 < n ∧ nY (ch n 0) 0 ≤ nY n 0 ∧ nZ (ch n 0) 0 ≤ nZ n 0 ∧ nY n 1 ≤ nY (ch n 1) 1 ∧ nZ n 1 ≤ nZ (ch n 1) 1 ∧ (nY (ch n 1) 0 ≤ nY (ch n 0) 1 ∧ nZ n 1 ≤ nZ (ch n 0) 1 ∧ nZ (ch n 1) 0 ≤ nZ n 0 ∨ nZ (ch n 1) 0 ≤ nZ (ch n 0) 1 ∧ nY n 1 ≤ nY (ch n 0) 1 ∧ nY (ch n 1) 0 ≤ nY n 0)
    · obtain ⟨c0,c1,_,_,_,_,h⟩ := h
      --> c0 : ch n 0 < n;  c1 : ch n 1 < n;  left✝³ : nY (ch n 0) 0 ≤ nY n 0;  left✝² : nZ (ch n 0) 0 ≤ nZ n 0
      --> left✝¹ : nY n 1 ≤ nY (ch n 1) 1;  left✝ : nZ n 1 ≤ nZ (ch n 1) 1
      --> h : nY (ch n 1) 0 ≤ nY (ch n 0) 1 ∧ nZ n 1 ≤ nZ (ch n 0) 1 ∧ nZ (ch n 1) 0 ≤ nZ n 0 ∨ nZ (ch n 1) 0 ≤ nZ (ch n 0) 1 ∧ nY n 1 ≤ nY (ch n 0) 1 ∧ nY (ch n 1) 0 ≤ nY n 0
      have u := ih _ c0 (by omega) y z; have v := ih _ c1 (by omega) y z
      --> u : nY (ch n 0) 0 ≤ y → y ≤ nY (ch n 0) 1 → nZ (ch n 0) 0 ≤ z → z ≤ nZ (ch n 0) 1 → Gd 0 y z
      --> v : nY (ch n 1) 0 ≤ y → y ≤ nY (ch n 1) 1 → nZ (ch n 1) 0 ≤ z → z ≤ nZ (ch n 1) 1 → Gd 0 y z
      rcases h with ⟨_,_,_⟩|⟨_,_,_⟩
      --> left✝¹ : nY (ch n 1) 0 ≤ nY (ch n 0) 1;  left✝ : nZ n 1 ≤ nZ (ch n 0) 1
      --> right✝ : nZ (ch n 1) 0 ≤ nZ n 0
      · rcases le_total y (nY (ch n 0) 1) with _|_ <;> [apply u; apply v] <;> linarith
      --> left✝¹ : nZ (ch n 1) 0 ≤ nZ (ch n 0) 1;  left✝ : nY n 1 ≤ nY (ch n 0) 1
      --> right✝ : nY (ch n 1) 0 ≤ nY n 0
      · rcases le_total z (nZ (ch n 0) 1) with _|_ <;> [apply u; apply v] <;> linarith
    --> h✝² : ¬kd n = 0;  h✝¹ : ¬kd n = 1;  h✝ : kd n = 3
    --> h : 2 * (vt 2 + vt 0) ≤ pf 2 (mx n 0) + pf 3 (mx n 1) + Cd
    · have m {l x h : ℝ} (p : l≤x) (q : x≤h) (a) : (x-a)^2 ≤ max ((l-a)^2) ((h-a)^2) := by
        rw [le_max_iff]; /-> ⊢ (x - a) ^ 2 ≤ (l - a) ^ 2 ∨ (x - a) ^ 2 ≤ (h - a) ^ 2 -/ rcases le_total x a with k|k <;> [left; right] <;> nlinarith only [p,q,k]
      have d A : ds (vy y z) (NA 0 A) ≤ mx n A := by rw [NA,dvy]; /-> ⊢ (y - ay 0 A) ^ 2 + (z - az 0 A) ^ 2 ≤ mx n A -/ exact add_le_add (m y0 y1 _) (m z0 z1 _)
      exact near (two 2 (by omega) (by omega) _) (one 0 (by omega) _) a20 (h.trans (add_le_add (add_le_add ((PP 2).a (d 0)) ((PP 3).a (d 1))) le_rfl))
    --> h✝² : ¬kd n = 0;  h✝¹ : ¬kd n = 1;  h✝ : ¬kd n = 3
    --> h : Rf ^ 2 ≤ max 0 (max (nY n 0) (-nY n 1)) ^ 2 + max 0 (max (nZ n 0) (-nZ n 1)) ^ 2
    · have m {l x h : ℝ} (p : l≤x) (q : x≤h) : max 0 (max l (-h))^2 ≤ x^2 := by
        rw [← sq_abs x]; /-> ⊢ max 0 (max l (-h)) ^ 2 ≤ |x| ^ 2 -/ exact pow_le_pow_left₀ (le_max_left _ _) (max_le (abs_nonneg _) (max_le_max p (neg_le_neg q))) 2
      exact fr _ _ _ (h.trans (add_le_add (m y0 y1) (m z0 z1)))
  refine axial fun y z y0 => ?_
  --> y z : ℝ;  y0 : 0 ≤ y  ⊢ Good (PP 0) (PP 1) (PP 2) (PP 3) al Cd (vy 0 (-1.218)) (vy 0 0.914) (vy y z)
  rw [← (NA0 rt).1,← (NA0 rt).2]
  --> ⊢ Good (PP 0) (PP 1) (PP 2) (PP 3) al Cd (NA 0 0) (NA 0 1) (vy y z)
  rcases le_total (Rf^2) (y^2+z^2) with h|h
  --> h : Rf ^ 2 ≤ y ^ 2 + z ^ 2
  · exact fr _ _ _ h
  --> h : y ^ 2 + z ^ 2 ≤ Rf ^ 2
  have r0 : 0≤Rf := by have : 0<fp 1 := (by nlinarith only [f1,f2]); unfold Rf; /-> ⊢ 0 ≤ 1.218 + 2 * fp 0 + fp 1 -/ positivity
  obtain ⟨_,_⟩ := abs_le_of_sq_le_sq' (a:=y) (by linarith only [h,sq_nonneg z]) r0
  --> left✝ : -Rf ≤ y;  right✝ : y ≤ Rf
  obtain ⟨_,_⟩ := abs_le_of_sq_le_sq' (a:=z) (by linarith only [h,sq_nonneg y]) r0
  --> left✝ : -Rf ≤ z;  right✝ : z ≤ Rf
  apply K NN (by omega) <;> linarith
lemma ssp (t k) : 0<ss t k := exp_pos _
lemma clE (t) {s} (h : 0<s) (d) : cl t s d=∑ k ∈ range 4, qq t k*W (s+ss t k) d := by simp only [cl,fWE (add_pos h (ssp _ _))]
lemma clp (t) {s} (h : 0<s) (d) : 0 ≤ cl t s d := by rw [clE t h]; /-> ⊢ 0 ≤ ∑ k ∈ range 4, qq t k * W (s + ss t k) d -/ exact sum_nonneg fun _ _ => mul_nonneg (abs_nonneg _) (Wp _ _)
lemma cla (t) {s u d e} (h : 0<s) (a : s ≤ u) (b : d≤e) : cl t u e ≤ cl t s d := by
  rw [clE t h,clE t (h.trans_le a)]; /-> ⊢ ∑ k ∈ range 4, qq t k * W (u + ss t k) e ≤ ∑ k ∈ range 4, qq t k * W (s + ss t k) d -/ exact sum_le_sum fun _ _ => mul_le_mul_of_nonneg_left (Wa (add_pos h (ssp _ _)) (by linarith) b) (abs_nonneg _)
lemma Znp (t) : 0<Zn t := by unfold Zn; /-> ⊢ 0 < 6 + 2 * ↑t -/ positivity
lemma scr (F : Facts) (t) (ht : t<2) {x R : Space} (ne : x≠R) : ∃ S, 0<S ∧ S≤Sf ∧ Zn t/‖x-R‖-cl t S (ds x R)+W (2*S) 0/2-W (2*Sf) 0/2 ≤ (PP t).f (ds x R)+eta*(ds x R)⁻¹+co t := by
  obtain ⟨⟨s0,e0,-⟩,h,-⟩ := F
  --> s0 : 0 < Sf;  e0 : 0 ≤ eta
  --> h : ∀ t < 2, Zn t * ro 0 ≤ eta ∧ Zn t / ro 1000000 ≤ co t ∧ ∀ i < 1000000, 0 < So t (i / 200) ∧ So t (i / 200) ≤ Sf ∧ Zn t / ro i - cl t (So t (i / 200)) (ro (i + 1) ^ 2) + fW (2 * So t (i / 200)) 0 / 2 - fW (2 * Sf) 0 / 2 ≤ pf t (ro (i + 1) ^ 2) + eta / ro (i + 1) ^ 2 + co t
  obtain ⟨a,b,c⟩ := h t ht
  --> a : Zn t * ro 0 ≤ eta;  b : Zn t / ro 1000000 ≤ co t
  --> c : ∀ i < 1000000, 0 < So t (i / 200) ∧ So t (i / 200) ≤ Sf ∧ Zn t / ro i - cl t (So t (i / 200)) (ro (i + 1) ^ 2) + fW (2 * So t (i / 200)) 0 / 2 - fW (2 * Sf) 0 / 2 ≤ pf t (ro (i + 1) ^ 2) + eta / ro (i + 1) ^ 2 + co t
  have r0 := norm_pos_iff.2 (sub_ne_zero.2 ne)
  --> r0 : 0 < ‖x - R‖
  rw [dsn]; generalize ‖x-R‖=r at *; generalize (1000000:ℕ)=n at *
  --> r : ℝ;  r0 : 0 < r;  n : ℕ;  h : ∀ t < 2, Zn t * ro 0 ≤ eta ∧ Zn t / ro n ≤ co t ∧ ∀ i < n, …
  --> b : Zn t / ro n ≤ co t
  --> c : ∀ i < n, 0 < So t (i / 200) ∧ So t (i / 200) ≤ Sf ∧ Zn t / ro i - cl t (So t (i / 200)) (ro (i + 1) ^ 2) + fW (2 * So t (i / 200)) 0 / 2 - fW (2 * Sf) 0 / 2 ≤ pf t (ro (i + 1) ^ 2) + eta / ro (i + 1) ^ 2 + co t
  --> ⊢ ∃ S, 0 < S ∧ S ≤ Sf ∧ Zn t / r - cl t S (r ^ 2) + W (2 * S) 0 / 2 - W (2 * Sf) 0 / 2 ≤ (PP t).f (r ^ 2) + eta * (r ^ 2)⁻¹ + co t
  have z := Znp t; have rp i : 0<ro i := exp_pos _
  --> z : 0 < Zn t
  have := clp t s0 (r^2); have := (PP t).p (r^2); have := div_pos z (rp n)
  --> this✝¹ : 0 ≤ cl t Sf (r ^ 2);  this✝ : 0 ≤ (PP t).f (r ^ 2);  this : 0 < Zn t / ro n
  rcases lt_or_ge r (ro 0) with l|l
  --> l : r < ro 0
  · have : Zn t/r ≤ eta*(r^2)⁻¹ := by field_simp; /-> ⊢ Zn t * r ≤ eta -/ nlinarith
    exact ⟨_,s0,le_rfl,by linarith⟩
  --> l : ro 0 ≤ r
  rcases le_or_gt (ro n) r with m|m
  --> m : ro n ≤ r
  · have : 0 ≤ eta*(r^2)⁻¹ := by positivity
    exact ⟨_,s0,le_rfl,by linarith [div_le_div_of_nonneg_left z.le (rp n) m]⟩
  --> m : r < ro n
  obtain ⟨i,k,u,v⟩ := cellx ro r n l m
  --> i : ℕ;  k : i ∈ range n;  u : ro i ≤ r;  v : r ≤ ro (i + 1)
  obtain ⟨p,q,c⟩ := c i (mr k)
  --> p : 0 < So t (i / 200);  q : So t (i / 200) ≤ Sf
  --> c : Zn t / ro i - cl t (So t (i / 200)) (ro (i + 1) ^ 2) + fW (2 * So t (i / 200)) 0 / 2 - fW (2 * Sf) 0 / 2 ≤ pf t (ro (i + 1) ^ 2) + eta / ro (i + 1) ^ 2 + co t
  rw [fWE (by positivity),fWE (by positivity),pfE] at c
  --> c : … + W (2 * So t (i / 200)) 0 / 2 - W (2 * Sf) 0 / 2 ≤ (PP t).f (ro (i + 1) ^ 2) + eta / ro (i + 1) ^ 2 + co t
  have w : r^2 ≤ ro (i+1)^2 := by gcongr
  refine ⟨_,p,q,?_⟩
  --> ⊢ Zn t / r - cl t (So t (i / 200)) (r ^ 2) + W (2 * So t (i / 200)) 0 / 2 - W (2 * Sf) 0 / 2 ≤ …
  linear_combination c+cla t p le_rfl w+(PP t).a w+div_le_div_of_nonneg_left z.le (rp i) u+div_le_div_of_nonneg_left e0 (by positivity) w
lemma pairF (F : Facts) (t) (ht : t<2) {x R : Space} (ne : x≠R) : (PP (t+2)).f (ds x R)+cc 0 t (ds x R) ≤ 6*Zn t/‖x-R‖+cp t := by
  obtain ⟨a,b,c⟩ := F.2.2.1 t ht
  --> a : pf (t + 2) 0 + cc 0 t 0 ≤ 6 * Zn t / rp 0 + cp t
  --> b : pf (t + 2) (rp 150000 ^ 2) + cc 0 t (rp 150000 ^ 2) ≤ cp t
  --> c : ∀ i < 150000, pf (t + 2) (rp i ^ 2) + cc 0 t (rp i ^ 2) ≤ 6 * Zn t / rp (i + 1) + cp t
  have r0 := norm_pos_iff.2 (sub_ne_zero.2 ne)
  --> r0 : 0 < ‖x - R‖
  rw [dsn]; generalize ‖x-R‖=r at *; generalize (150000:ℕ)=n at *
  --> r : ℝ;  r0 : 0 < r;  n : ℕ;  b : pf (t + 2) (rp n ^ 2) + cc 0 t (rp n ^ 2) ≤ cp t
  --> c : ∀ i < n, pf (t + 2) (rp i ^ 2) + cc 0 t (rp i ^ 2) ≤ 6 * Zn t / rp (i + 1) + cp t
  --> ⊢ (PP (t + 2)).f (r ^ 2) + cc 0 t (r ^ 2) ≤ 6 * Zn t / r + cp t
  have z := Znp t
  --> z : 0 < Zn t
  have M {d} (h : d ≤ r^2) : (PP (t+2)).f (r^2)+cc 0 t (r^2) ≤ pf (t+2) d+cc 0 t d := add_le_add ((PP _).a h) (sum_le_sum fun _ _ => mul_le_mul_of_nonneg_left (cla t (ssp _ _) le_rfl h) (abs_nonneg _))
  have N {i} (h : rp i≤r) := M (d:=rp i^2) (pow_le_pow_left₀ (exp_pos _).le h 2)
  --> N : ∀ {i : ℕ}, rp i ≤ r → (PP (t + 2)).f (r ^ 2) + cc 0 t (r ^ 2) ≤ pf (t + 2) (rp i ^ 2) + cc 0 t (rp i ^ 2)
  rcases lt_or_ge r (rp 0) with l|l
  --> l : r < rp 0
  · exact (M (sq_nonneg _)).trans (a.trans (by gcongr))
  --> l : rp 0 ≤ r
  rcases le_or_gt (rp n) r with m|m
  --> m : rp n ≤ r
  · exact (N m).trans (b.trans (le_add_of_nonneg_left (by positivity)))
  --> m : r < rp n
  obtain ⟨i,k,u,v⟩ := cellx rp r n l m
  --> i : ℕ;  k : i ∈ range n;  u : rp i ≤ r;  v : r ≤ rp (i + 1)
  exact (N u).trans ((c i (mr k)).trans (by gcongr))
lemma nvy (a b) : ‖vy 0 a-vy 0 b‖=|a-b| := by rw [← sqds,dvy]; /-> ⊢ √((0 - 0) ^ 2 + (a - b) ^ 2) = |a - b| -/ simp [sqrt_sq_eq_abs]
lemma nucE : nuclei=[(6,vy 0 (-1.218)),(8,vy 0 0.914)] := rfl
lemma lowF (F : Facts) (p) (hp : ∀ n ∈ nuclei, p≠n.2) (ψ) (h : (molecule 20 10 ((6,p)::nuclei)).IsState ψ) : -170.7401 ≤ (molecule 20 10 ((6,p)::nuclei)).energy ψ := by
  obtain ⟨μ,τ,q,b⟩ := cover F p
  --> μ τ : ℝ
  --> q : QQ al (fun x => (PP 0).f (ds x (vy 0 (-1.218))) + (PP 1).f (ds x (vy 0 0.914)) + (PP 0).f (ds x p) - μ) τ
  --> b : 2 * τ + 20 * μ ≤ (PP 2).f (ds p (vy 0 (-1.218))) + (PP 3).f (ds p (vy 0 0.914)) + Cd
  have nab : ‖vy 0 (-1.218)-vy 0 0.914‖=2.132 := by rw [nvy]; /-> ⊢ |-1.218 - 0.914| = 2.132 -/ norm_num
  rw [nucE] at *
  --> hp : ∀ n ∈ [(6, vy 0 (-1.218)), (8, vy 0 0.914)], p ≠ n.2
  --> h : (molecule 20 10 [(6, p), (6, vy 0 (-1.218)), (8, vy 0 0.914)]).IsState ψ
  --> ⊢ -170.7401 ≤ (molecule 20 10 [(6, p), (6, vy 0 (-1.218)), (8, vy 0 0.914)]).energy ψ
  generalize vy 0 (-1.218)=A at *; generalize vy 0 0.914=B at *
  --> A B : Space;  hp : ∀ n ∈ [(6, A), (8, B)], p ≠ n.2
  --> h : (molecule 20 10 [(6, p), (6, A), (8, B)]).IsState ψ
  --> q : QQ al (fun x => (PP 0).f (ds x A) + (PP 1).f (ds x B) + (PP 0).f (ds x p) - μ) τ
  --> b : 2 * τ + 20 * μ ≤ (PP 2).f (ds p A) + (PP 3).f (ds p B) + Cd;  nab : ‖A - B‖ = 2.132
  --> ⊢ -170.7401 ≤ (molecule 20 10 [(6, p), (6, A), (8, B)]).energy ψ
  have pa := pairF F 0 (by omega) (hp (6,A) (by simp)); have pb := pairF F 1 (by omega) (hp (8,B) (by simp))
  --> pa : (PP (0 + 2)).f (ds p (6, A).2) + cc 0 0 (ds p (6, A).2) ≤ 6 * Zn 0 / ‖p - (6, A).2‖ + cp 0
  --> pb : (PP (1 + 2)).f (ds p (8, B).2) + cc 0 1 (ds p (8, B).2) ≤ 6 * Zn 1 / ‖p - (8, B).2‖ + cp 1
  have L := F.2.2.2.1
  --> L : -170.7401 ≤ 48 / 2.132 - cc 0 1 (2.132 ^ 2) - cc 0 0 0 - cc 1 1 0 / 2 - cp 0 - cp 1 - 20 * (2 * co 0 + co 1 + fW (2 * Sf) 0 / 2) - Cd
  have s0 := F.1.1
  --> s0 : 0 < Sf
  rw [fWE (by positivity)] at L
  --> L : -170.7401 ≤ … - 20 * (2 * co 0 + co 1 + W (2 * Sf) 0 / 2) - Cd
  refine le_trans (by linarith) (lower h (E:=-170.7401+2*τ) q (by fun_prop) F.1.2.1 (by simp [al]) ![A,B,p] fun x ne nr => ?_)
  --> x : Fin 20 → Space;  ne : ∀ (i j : Fin 20), j < i → x i ≠ x j
  --> nr : ∀ (i : Fin 20) (k : Fin 3), x i ≠ ![A, B, p] k
  --> ⊢ -170.7401 + 2 * τ ≤ ….potential x + ∑ i, ((PP 0).f (ds (x i) A) + (PP 1).f (ds (x i) B) + (PP 0).f (ds (x i) p) - μ + eta * ∑ k, (ds (x i) (![A, B, p] k))⁻¹)
  have z0 : Zn 0=6 := by simp [Zn]
  have z1 : Zn 1=8 := by norm_num [Zn]
  have E i : ∃ S, 0<S ∧ 6/‖x i-p‖+(6/‖x i-A‖+8/‖x i-B‖)-(2*co 0+co 1+W (2*Sf) 0/2+μ) ≤ (cl 0 S (ds (x i) A)+cl 1 S (ds (x i) B)+cl 0 S (ds (x i) p)-W (2*S) 0/2)+
      ((PP 0).f (ds (x i) A)+(PP 1).f (ds (x i) B)+(PP 0).f (ds (x i) p)-μ+eta*∑ k, (ds (x i) (![A,B,p] k))⁻¹) := by
    obtain ⟨a,a0,a1,ha⟩ := scr F 0 (by omega) (R:=A) (nr i 0)
    --> a : ℝ;  a0 : 0 < a;  a1 : a ≤ Sf
    --> ha : Zn 0 / ‖x i - A‖ - cl 0 a (ds (x i) A) + W (2 * a) 0 / 2 - W (2 * Sf) 0 / 2 ≤ (PP 0).f (ds (x i) A) + eta * (ds (x i) A)⁻¹ + co 0
    obtain ⟨b,b0,b1,hb⟩ := scr F 1 (by omega) (R:=B) (nr i 1)
    --> b : ℝ;  b0 : 0 < b;  b1 : b ≤ Sf
    --> hb : Zn 1 / ‖x i - B‖ - cl 1 b (ds (x i) B) + W (2 * b) 0 / 2 - W (2 * Sf) 0 / 2 ≤ (PP 1).f (ds (x i) B) + eta * (ds (x i) B)⁻¹ + co 1
    obtain ⟨c,c0,c1,hc⟩ := scr F 0 (by omega) (R:=p) (nr i 2)
    --> c : ℝ;  c0 : 0 < c;  c1 : c ≤ Sf
    --> hc : Zn 0 / ‖x i - p‖ - cl 0 c (ds (x i) p) + W (2 * c) 0 / 2 - W (2 * Sf) 0 / 2 ≤ (PP 0).f (ds (x i) p) + eta * (ds (x i) p)⁻¹ + co 0
    obtain ⟨S,sa,sb,sc,e⟩ : ∃ S, S≤a ∧ S≤b ∧ S≤c ∧ (S=a ∨ S=b ∨ S=c) := ⟨min a (min b c),by simp,by simp,by simp,by simp only [min_def]; /-> ⊢ (if a ≤ if b ≤ c then b else c then a else if b ≤ c then b else c) = a ∨ (if a ≤ if b ≤ c then b else c then a else if b ≤ c then b else c) = b ∨ (if a ≤ if b ≤ c then b else c then a else if b ≤ c then b else c) = c -/ split_ifs <;> simp⟩
    have S0 : 0<S := by rcases e with e|e|e <;> rwa [e]
    have w {a : ℝ} (p : 0<a) (q : a≤Sf) : W (2*Sf) 0 ≤ W (2*a) 0 := Wa (by positivity) (by gcongr) le_rfl
    have k : W (2*S) 0+2*W (2*Sf) 0 ≤ W (2*a) 0+W (2*b) 0+W (2*c) 0 := by rcases e with e|e|e <;> rw [e] <;> linarith only [w a0 a1,w b0 b1,w c0 c1]
    refine ⟨S,S0,?_⟩
    --> ⊢ 6 / ‖x i - p‖ + (6 / ‖x i - A‖ + 8 / ‖x i - B‖) - (2 * co 0 + co 1 + W (2 * Sf) 0 / 2 + μ) ≤ cl 0 S (ds (x i) A) + cl 1 S (ds (x i) B) + cl 0 S (ds (x i) p) - W (2 * S) 0 / 2 + ((PP 0).f (ds (x i) A) + (PP 1).f (ds (x i) B) + (PP 0).f (ds (x i) p) - μ + eta * ∑ k, (ds (x i) (![A, B, p] k))⁻¹)
    simp only [z0,z1,Fin.sum_univ_three,Matrix.cons_val] at ha hb hc ⊢
    --> ha : 6 / ‖x i - A‖ - cl 0 a (ds (x i) A) + W (2 * a) 0 / 2 - W (2 * Sf) 0 / 2 ≤ …
    --> hb : 8 / ‖x i - B‖ - cl 1 b (ds (x i) B) + W (2 * b) 0 / 2 - W (2 * Sf) 0 / 2 ≤ …
    --> hc : 6 / ‖x i - p‖ - cl 0 c (ds (x i) p) + W (2 * c) 0 / 2 - W (2 * Sf) 0 / 2 ≤ …
    --> ⊢ … ≤ … + (… + eta * ((ds (x i) A)⁻¹ + (ds (x i) B)⁻¹ + (ds (x i) p)⁻¹))
    linarith only [ha,hb,hc,k,cla 0 S0 sa (le_refl (ds (x i) A)),cla 1 S0 sb (le_refl (ds (x i) B)),cla 0 S0 sc (le_refl (ds (x i) p))]
  choose S S0 E using E
  --> S : Fin 20 → ℝ;  S0 : ∀ (i : Fin 20), 0 < S i
  --> E : ∀ (i : Fin 20), … ≤ cl 0 (S i) (ds (x i) A) + cl 1 (S i) (ds (x i) B) + cl 0 (S i) (ds (x i) p) - W (2 * S i) 0 / 2 + …
  have E := sum_le_sum (s:=Finset.univ) fun i _ => E i
  --> E : ∑ i, (… - …) ≤ ∑ i, (… + …)
  rw [sum_add_distrib,sum_sub_distrib,Finset.sum_const,Finset.card_univ,Fintype.card_fin,nsmul_eq_mul] at E
  --> E : ∑ x_1, (6 / ‖x x_1 - p‖ + (6 / ‖x x_1 - A‖ + 8 / ‖x x_1 - B‖)) - ↑20 * … ≤ ∑ x_1, (cl 0 (S x_1) (ds (x x_1) A) + cl 1 (S x_1) (ds (x x_1) B) + cl 0 (S x_1) (ds (x x_1) p) - W (2 * S x_1) 0 / 2) + ∑ x_1, ((PP 0).f (ds (x x_1) A) + (PP 1).f (ds (x x_1) B) + (PP 0).f (ds (x x_1) p) - μ + eta * ∑ k, (ds (x x_1) (![A, B, p] k))⁻¹)
  have o := onsager ((Finset.univ : Finset (Fin 3))×ˢrange 4) (fun a => qq (a.1.1%2) a.2) (fun a => ⟨ss (a.1.1%2) a.2,![A,B,p] a.1,ssp _ _⟩) (fun i => ⟨S i,x i,S0 i⟩) ne
  have ce t u d : ∑ k ∈ range 4, ∑ l ∈ range 4, qq t k*qq u l*W (ss t k+ss u l) d=cc t u d := by simp only [cc,clE _ (ssp _ _),mul_sum,mul_assoc]
  have cs d : cc 1 0 d=cc 0 1 d := by rw [← ce,← ce,sum_comm]; /-> ⊢ ∑ y ∈ range 4, ∑ x ∈ range 4, qq 1 x * qq 0 y * W (ss 1 x + ss 0 y) d = ∑ k ∈ range 4, ∑ l ∈ range 4, qq 0 k * qq 1 l * W (ss 0 k + ss 1 l) d -/ simp only [add_comm,mul_comm]
  have dz x : ds x x=0 := by simp [ds]
  have dab : ds A B=2.132^2 := by rw [dsn,nab]
  simp only [Finset.sum_product,Ga.D,sum_comm (s:=range 4) (t:=Finset.univ),ce,← clE _ (S0 _)] at o
  --> o : ∑ i, (∑ x_1, cl (↑x_1 % 2) (S i) (ds (x i) (![A, B, p] x_1)) - W (S i + S i) (ds (x i) (x i)) / 2) - (∑ x, ∑ x_1, cc (↑x % 2) (↑x_1 % 2) (ds (![A, B, p] x) (![A, B, p] x_1))) / 2 ≤ ∑ x_1, ∑ x_2 < x_1, 1 / ‖x x_1 - x x_2‖
  simp only [Fin.sum_univ_three,Matrix.cons_val,Fin.val_zero,Fin.val_one,Fin.val_two,Nat.reduceMod,dz,cs,dsc A p,dsc B p,dsc B A,dab,← two_mul (S _)] at o
  --> o : ∑ x_1, (cl 0 (S x_1) (ds (x x_1) A) + cl 1 (S x_1) (ds (x x_1) B) + cl 0 (S x_1) (ds (x x_1) p) - W (2 * S x_1) 0 / 2) - (cc 0 0 0 + cc 0 1 (2.132 ^ 2) + cc 0 0 (ds p A) + (cc 0 1 (2.132 ^ 2) + cc 1 1 0 + cc 0 1 (ds p B)) + (cc 0 0 (ds p A) + cc 0 1 (ds p B) + cc 0 0 0)) / 2 ≤ …
  simp only [molecule,coulomb,nuclearRepulsion,List.map_cons,List.map_nil,List.sum_cons,List.sum_nil,add_zero,nab]
  --> ⊢ -170.7401 + 2 * τ ≤ ∑ x_1, (∑ j < x_1, 1 / ‖x x_1 - x j‖ - (6 / ‖x x_1 - p‖ + (6 / ‖x x_1 - A‖ + 8 / ‖x x_1 - B‖))) + (6 * 6 / ‖p - A‖ + 6 * 8 / ‖p - B‖ + 6 * 8 / 2.132) + …
  rw [sum_sub_distrib]
  --> ⊢ -170.7401 + 2 * τ ≤ ∑ x_1, ∑ j < x_1, 1 / ‖x x_1 - x j‖ - ∑ x_1, … + … + …
  simp only [z0,z1,Nat.reduceAdd,Nat.cast_ofNat] at pa pb E
  --> E : ∑ x_1, (6 / ‖x x_1 - p‖ + (6 / ‖x x_1 - A‖ + 8 / ‖x x_1 - B‖)) - 20 * (2 * co 0 + co 1 + W (2 * Sf) 0 / 2 + μ) ≤ ∑ x_1, (cl 0 (S x_1) (ds (x x_1) A) + cl 1 (S x_1) (ds (x x_1) B) + cl 0 (S x_1) (ds (x x_1) p) - W (2 * S x_1) 0 / 2) + ∑ x_1, ((PP 0).f (ds (x x_1) A) + (PP 1).f (ds (x x_1) B) + (PP 0).f (ds (x x_1) p) - μ + eta * ∑ k, (ds (x x_1) (![A, B, p] k))⁻¹)
  --> pa : (PP 2).f (ds p A) + cc 0 0 (ds p A) ≤ 6 * 6 / ‖p - A‖ + cp 0
  --> pb : (PP 3).f (ds p B) + cc 0 1 (ds p B) ≤ 6 * 8 / ‖p - B‖ + cp 1
  linarith only [o,E,pa,pb,L,b]
lemma upF (F : Facts) : ∃ φ, (molecule 20 10 ((6,vy 0 (-3.8))::nuclei)).IsState φ ∧ (molecule 20 10 ((6,vy 0 (-3.8))::nuclei)).energy φ< -150.4017 := by
  obtain ⟨n0,h⟩ := F.2.2.2.2.2.2.1
  --> n0 : ∀ a < 10, 0 < hN a
  --> h : ∑ i ∈ range 80, ∑ j ∈ range 80, hE i j + (36 / 2.582 + 48 / 4.714 + 48 / 2.132) < -150.4017
  let g i := ga (585+i)
  have s i j : hS i j=(g i).ov (g j) := rfl
  have s' i j : hS i j=II (g i).H (g j).H := by rw [s,IIe]; /-> ⊢ (g i).ov (g j) = ∫ (x : Space), ↑(g i).H x * ↑(g j).H x -/ exact (Ga.two _ _).2.symm
  let u a := vec 80 (hU a) fun i => (g i).H
  have n a : hN a=II (u a) (u a) := by simp only [hN,s',v1,v2,u]
  have o := gsch u (fun a => vec 80 (hC a) fun i => (g i).H) 10 (fun a => by
    --> a : ℕ
    --> ⊢ u a = (vec 80 (hC a) fun i => (g i).H) - vec a (fun b => (II (vec 80 (hC a) fun i => (g i).H)) (u b) / (II (u b)) (u b)) u
    simp only [u]; rw [vvec,← vsub]; refine congrArg (vec 80 · _) (funext fun m => ?_)
    --> m : ℕ
    --> ⊢ hU a m = hC a m - ∑ a_1 ∈ range a, … (vec 80 (hU a_1) fun i => (g i).H) / (II (vec 80 (hU a_1) fun i => (g i).H)) (vec 80 (hU a_1) fun i => (g i).H) * hU a_1 m
    rw [hU]; simp only [s',v1,v2]) fun a k => by rw [← n]; /-> a : ℕ;  k : a ∈ range 10  ⊢ 0 < hN a -/ exact n0 a (mr k)
  --> o : ∀ a < 10, ∀ b < a, (II (u a)) (u b) = 0
  refine rhf _ 80 g (fun a i => hU a i/√(hN a)) hP (fun _ _ => by rw [hP]) (fun a p b q => ?_) (lt_of_eq_of_lt (congrArg₂ (fun a b : ℝ => a+b) (sum_congr rfl fun i _ => sum_congr rfl fun j _ => ?_) ?_) h)
  --> a : ℕ;  p : a < 10;  b : ℕ;  q : b < 10
  --> ⊢ (II (vec 80 (fun i => hU a i / √(hN a)) fun i => (g i).H)) (vec 80 (fun i => hU b i / √(hN b)) fun i => (g i).H) = if a = b then 1 else 0
  · have e a : vec 80 (fun i => hU a i/√(hN a)) (fun i => (g i).H)=(√(hN a))⁻¹•u a := by simp only [div_eq_inv_mul,vmul,u]
    simp only [e,map_smul,LinearMap.smul_apply,smul_eq_mul]
    --> ⊢ (√(hN b))⁻¹ * ((√(hN a))⁻¹ * (II (u a)) (u b)) = if a = b then 1 else 0
    rcases lt_trichotomy a b with k|rfl|k
    --> k : a < b
    · rw [Vs,o b q a k]; /-> ⊢ (√(hN b))⁻¹ * ((√(hN a))⁻¹ * 0) = if a = b then 1 else 0 -/ simp [k.ne]
    --> q : a < 10  ⊢ (√(hN a))⁻¹ * ((√(hN a))⁻¹ * (II (u a)) (u a)) = if a = a then 1 else 0
    · have := n0 a p; rw [← n,if_pos rfl]; field_simp; /-> this : 0 < hN a  ⊢ hN a = √(hN a) ^ 2 -/ rw [sq_sqrt this.le]
    --> k : b < a
    · rw [o a p b k]; simp [k.ne']
  --> i : ℕ;  x✝¹ : i ∈ range 80;  j : ℕ;  x✝ : j ∈ range 80
  --> ⊢ 2 * hP i j * ((TT (g i).H) (g j).H - (g i).ov (g j) * (List.map (fun q => q.1 * W ((g i).pr (g j)).s (ds ((g i).pr (g j)).c q.2)) ((6, vy 0 (-3.8)) :: nuclei)).sum) + (g i).ov (g j) * ∑ k ∈ range 80, ∑ m ∈ range 80, (2 * hP i j * hP k m - hP i m * hP j k) * (g k).ov (g m) * ((g k).pr (g m)).D ((g i).pr (g j)) = hE i j
  · have w z : hW i j z=W ((g i).pr (g j)).s (ds ((g i).pr (g j)).c (vy 0 z)) := fWE ((g i).pr (g j)).h _
    have d k m : fW (hs k m+hs i j) (fd (hx k m 0) (hx k m 1) (hx k m 2) (hx i j 0) (hx i j 1) (hx i j 2))=((g k).pr (g m)).D ((g i).pr (g j)) := fWE (add_pos ((g k).pr (g m)).h ((g i).pr (g j)).h) _
    have d := fold 40 (f:=hD i j) (fun r c => if r<c then hD i j r (c-1) else hD i j (c+40) (r+40)) (fun _ _ => rfl) d fun k m => by rw [show (g k).pr (g m)=(g m).pr (g k) by simp only [Ga.pr,add_comm,mul_comm]]
    --> d : ∀ (i_1 j_1 : ℕ), (if min i_1 j_1 < 40 then if min i_1 j_1 < max i_1 j_1 + 1 then hD i j (min i_1 j_1) (max i_1 j_1 + 1 - 1) else hD i j (max i_1 j_1 + 1 + 40) (min i_1 j_1 + 40) else if max i_1 j_1 - 40 < min i_1 j_1 - 40 then hD i j (max i_1 j_1 - 40) (min i_1 j_1 - 40 - 1) else hD i j (min i_1 j_1 - 40 + 40) (max i_1 j_1 - 40 + 40)) = ((g i_1).pr (g j_1)).D ((g i).pr (g j))
    have t p q : fT (sw p) (oc p 0) (oc p 1) (oc p 2) (sw q) (oc q 0) (oc q 1) (oc q 2)=_ := fTE (ga p) (ga q)
    --> t : ∀ (p q : ℕ), fT (sw p) (oc p 0) (oc p 1) (oc p 2) (sw q) (oc q 0) (oc q 1) (oc q 2) = (TT (ga p).H) (ga q).H
    simp only [hE,w,d,t,s,nucE,List.map_cons,List.map_nil,List.sum_cons,List.sum_nil,add_zero,g]
  --> ⊢ nuclearRepulsion ((6, vy 0 (-3.8)) :: nuclei) = 36 / 2.582 + 48 / 4.714 + 48 / 2.132
  · norm_num [nucE,nuclearRepulsion,nvy]
end Numerics
open Numerics in
theorem main : Facts → Claim (-170.7401) ∧ ¬Claim (-150.4017) := by
  intro F
  --> F : Facts
  have L p (h : ∀ n ∈ nuclei, p≠n.2) := (Set.forall_mem_image (s:={ψ | _}) (p:=fun e : ℝ => -170.7401 ≤ e)).2 (lowF F p h)
  --> L : ∀ (p : Space), (∀ n ∈ nuclei, p ≠ n.2) → ∀ y ∈ (molecule 20 10 ((6, p) :: nuclei)).energy '' {ψ | ContDiff ℝ (↑⊤) ψ ∧ HasCompactSupport ψ ∧ (molecule 20 10 ((6, p) :: nuclei)).Allowed ψ ∧ ∫ (x : Fin 20 → Space), ψ x ^ 2 = 1}, -170.7401 ≤ y
  have M : ∀ e ∈ (fun p => (molecule 20 10 ((6, p) :: nuclei)).groundEnergy) '' {p | ∀ n ∈ nuclei, p ≠ n.2}, -170.7401 ≤ e := by
    rintro _ ⟨p,h,rfl⟩; /-> p : Space;  h : p ∈ {p | ∀ n ∈ nuclei, p ≠ n.2}  ⊢ -170.7401 ≤ (fun p => (molecule 20 10 ((6, p) :: nuclei)).groundEnergy) p -/ exact Real.le_sInf (L p h) (by norm_num)
  obtain ⟨φ,a,b⟩ := upF F
  --> φ : (Fin 20 → Space) → ℝ;  a : (molecule 20 10 ((6, vy 0 (-3.8)) :: nuclei)).IsState φ
  --> b : (molecule 20 10 ((6, vy 0 (-3.8)) :: nuclei)).energy φ < -150.4017
  have n : ∀ n ∈ nuclei, vy 0 (-3.8)≠n.2 := by norm_num [nucE,vy]
  exact ⟨Real.le_sInf M (by norm_num),not_le.2 ((csInf_le ⟨_,M⟩ ⟨_,n,rfl⟩).trans_lt ((csInf_le ⟨_,L _ n⟩ ⟨φ,a,rfl⟩).trans_lt b))⟩
end
```
